# Electron affinity of BeLiNH₂: bounds proved in Lean

## Problem

I want rigorous lower and upper bounds on the electron affinity of the molecule BeLiNH₂ (SMILES [Li][NH][BeH]), in hartree. That is the ground-state energy with 16 electrons minus that with 17, at the same positions of the nuclei. The Hamiltonian is the nonrelativistic Coulomb one, with fixed point nuclei, and each energy includes their repulsion. The Lean file below gives their positions in bohr. Each energy is the infimum over states of every spin, whether or not all the electrons are bound.

## Result

The exact value is between 0.0 and 1.882780001.

## The claim in Lean 4

```lean
import Mathlib

open MeasureTheory

abbrev Space := EuclideanSpace ℝ (Fin 3)

/-- `N` quantum particles: their masses, their potential energy, and a condition on their wave function. -/
structure Particles (N : ℕ) where
  mass : Fin N → ℝ
  potential : (Fin N → Space) → ℝ
  Allowed : ((Fin N → Space) → ℝ) → Prop

def Particles.IsState {N : ℕ} (S : Particles N) (ψ : (Fin N → Space) → ℝ) : Prop :=
  ContDiff ℝ (⊤ : ℕ∞) ψ ∧ HasCompactSupport ψ ∧ S.Allowed ψ ∧ ∫ x, ψ x ^ 2 = 1

noncomputable def kinetic {N : ℕ} (mass : Fin N → ℝ) (ψ : (Fin N → Space) → ℝ)
    (x : Fin N → Space) : ℝ :=
  ∑ i, ∑ k, fderiv ℝ ψ x (Pi.single i (EuclideanSpace.single k 1)) ^ 2 / (2 * mass i)

noncomputable def Particles.energy {N : ℕ} (S : Particles N) (ψ : (Fin N → Space) → ℝ) : ℝ :=
  ∫ x, (kinetic S.mass ψ x + S.potential x * ψ x ^ 2)

noncomputable def Particles.groundEnergy {N : ℕ} (S : Particles N) : ℝ :=
  sInf (S.energy '' {ψ | S.IsState ψ})

/-- The Pauli principle for electrons, of which the first `up` have spin up and the rest spin down. -/
def Pauli {N : ℕ} (up : ℕ) (ψ : (Fin N → Space) → ℝ) : Prop :=
  ∀ i j : Fin N, i ≠ j → (i.val < up ↔ j.val < up) → ∀ x, ψ (x ∘ Equiv.swap i j) = -ψ x

/-- The Coulomb energy of electrons at `x`, among nuclei given as (charge, position). -/
noncomputable def coulomb {N : ℕ} (nuclei : List (ℝ × Space)) (x : Fin N → Space) : ℝ :=
  ∑ i, ((∑ j ∈ Finset.Iio i, 1 / ‖x i - x j‖) - (nuclei.map fun n => n.1 / ‖x i - n.2‖).sum)

/-- The Coulomb repulsion of the nuclei, with each pair counted once. -/
noncomputable def nuclearRepulsion : List (ℝ × Space) → ℝ
  | [] => 0
  | n :: rest => (rest.map fun m => n.1 * m.1 / ‖n.2 - m.2‖).sum + nuclearRepulsion rest

/-- `N` electrons, `up` of them with spin up, among fixed nuclei. -/
noncomputable def molecule (N up : ℕ) (nuclei : List (ℝ × Space)) : Particles N where
  mass _ := 1
  potential x := coulomb nuclei x + nuclearRepulsion nuclei
  Allowed := Pauli up

/-- The same particles, with a further condition on their wave function. -/
def Particles.restrict {N : ℕ} (S : Particles N) (P : ((Fin N → Space) → ℝ) → Prop) : Particles N :=
  { S with Allowed := fun ψ => S.Allowed ψ ∧ P ψ }

/-- The same particles, with `V` added to their potential energy. -/
def Particles.perturb {N : ℕ} (S : Particles N) (V : (Fin N → Space) → ℝ) : Particles N :=
  { S with potential := fun x => S.potential x + V x }

/-- The energy levels, by the min-max principle. They are counted from 0, with multiplicity. -/
noncomputable def Particles.level {N : ℕ} (S : Particles N) (k : ℕ) : ℝ :=
  sInf {E | ∃ ψ : Fin (k + 1) → (Fin N → Space) → ℝ, ∀ c : Fin (k + 1) → ℝ, ∑ a, c a ^ 2 = 1 →
    S.IsState (∑ a, c a • ψ a) ∧ S.energy (∑ a, c a • ψ a) ≤ E}

noncomputable def mean {N : ℕ} (f ψ : (Fin N → Space) → ℝ) : ℝ :=
  ∫ x, f x * ψ x ^ 2

/-- The value of `A` in the ground state, or its least value if there are several: the lower limit of
`A ψ` as the energy of `ψ` tends to the lowest. -/
noncomputable def Particles.groundValue {N : ℕ} (S : Particles N) (A : ((Fin N → Space) → ℝ) → ℝ) : ℝ :=
  sSup {a | ∃ ε > 0, ∀ ψ, S.IsState ψ → S.energy ψ ≤ S.groundEnergy + ε → a ≤ A ψ}

noncomputable def nuclei : List (ℝ × Space) :=
  [(3, !₂[3.078, 1.452, 0]), (7, !₂[0.45, -0.647, 0]), (4, !₂[-2.193, 0.302, 0]),
   (1, !₂[0.812, -2.544, 0]), (1, !₂[-4.422, 1.505, 0])]

noncomputable def quantity : ℝ :=
  (molecule 16 8 nuclei).groundEnergy
    - (molecule 17 9 nuclei).groundEnergy

def Claim (bound : ℝ) : Prop :=
  bound ≤ quantity
```

## Numerical facts

These assertions were checked in ball arithmetic. The proof assumes them, as the proposition `Facts` about exact real numbers, with their definitions in the namespace `Numerics`. A body of `...` stands for an array in the certificate.

```python
bits = 64
def par(i: Nat) -> Real: ...
def pn(a: Nat, j: Nat) -> Nat: ...
def py(a: Nat, j: Nat, m: Nat, k: Nat) -> Real: ...
def om(a: Nat, j: Nat, m: Nat) -> Real: ...
def cj(j: Nat) -> Real: ...
def nl() -> Nat: ...
def ln(k: Nat, i: Nat) -> Real: ...
def sz(p: Nat, i: Nat) -> Nat: ...
def ilo(p: Nat, i: Nat, k: Nat) -> Nat: ...
def ihi(p: Nat, i: Nat, k: Nat) -> Nat: ...
def tr(p: Nat, i: Nat, k: Nat) -> Nat: ...
def ns(p: Nat, i: Nat) -> Nat: ...
def tt(p: Nat, i: Nat) -> Real: ...
def qq(p: Nat, i: Nat) -> Real: ...
def kk(p: Nat, i: Nat) -> Real: ...
def uu(p: Nat, i: Nat, k: Nat) -> Real: ...
def dd(p: Nat, k: Nat) -> Real: ...
def eta(p: Nat) -> Real: ...
def gb(s: Nat) -> Real: ...
def gw(p: Nat, s: Nat) -> Real: ...

# par: 0 = bound, 1 = Fermi level, 2 = shift in the Green function
def nz(a: Nat) -> Real:
    return 3 if a == 0 else 7 if a == 1 else 4 if a == 2 else 1
def nx(a: Nat) -> Real:
    return 3.078 if a == 0 else 0.45 if a == 1 else -2.193 if a == 2 else 0.812 if a == 3 else -4.422
def ny(a: Nat) -> Real:
    return 1.452 if a == 0 else -0.647 if a == 1 else 0.302 if a == 2 else -2.544 if a == 3 else 1.505
@table(5, 3)
def nr(a: Nat, k: Nat) -> Real:
    return nx(a) if k == 0 else ny(a) if k == 1 else 0
@table(3)
def wc(a: Nat) -> Real:
    return 1.7 if a == 0 else 7 if a == 1 else 2.95
@table(3)
def we(a: Nat) -> Real:
    return 0.18 if a == 0 else 0.05 if a == 1 else 0.1
def nj(j: Nat) -> Nat:
    return 2 ** j // 2
def rh(a: Nat, e: Real, x: Real, y: Real, z: Real) -> Real:
    return sqrt((x - nr(a, 0)) ** 2 + (y - nr(a, 1)) ** 2 + (z - nr(a, 2)) ** 2 + e ** 2)
@table(3, 9, 100)
def pr(a: Nat, j: Nat, m: Nat) -> Real:
    return rh(a, we(a), py(a, j, m, 0), py(a, j, m, 1), py(a, j, m, 2))
def pk(a: Nat, j: Nat) -> Real:
    return sum(om(a, j, m) * om(a, j, l) * (1 - sum((py(a, j, m, k) - py(a, j, l, k)) ** 2 for k in range(3)) / (pr(a, j, m) + pr(a, j, l)) ** 2) ** nj(j) for m in range(pn(a, j)) for l in range(pn(a, j)))
def nm(x: Real, y: Real, z: Real) -> Real:
    return sqrt(x ** 2 + y ** 2 + z ** 2 + 0.000000000001)
def sel(a: Real, b: Real, c: Real, d: Real, e: Real, k: Nat) -> Real:
    return a if k == 0 else b if k == 1 else c if k == 2 else d if k == 3 else e
# Jets: components 0..2 gradient, 3 value, 4 coefficient of the quadratic remainder.
def jm(a0: Real, a1: Real, a2: Real, a3: Real, a4: Real, b0: Real, b1: Real, b2: Real, b3: Real, b4: Real, r: Real, k: Nat) -> Real:
    return a0 * b3 + a3 * b0 if k == 0 else a1 * b3 + a3 * b1 if k == 1 else a2 * b3 + a3 * b2 if k == 2 else a3 * b3 if k == 3 else nm(a0, a1, a2) * nm(b0, b1, b2) + a4 * (abs(b3) + nm(b0, b1, b2) * r + b4 * r ** 2) + b4 * (abs(a3) + nm(a0, a1, a2) * r)
def jr(a: Nat, s: Real, x: Real, y: Real, z: Real, r: Real, k: Nat) -> Real:
    return (nr(a, 0) - x) / s ** 3 if k == 0 else (nr(a, 1) - y) / s ** 3 if k == 1 else (nr(a, 2) - z) / s ** 3 if k == 2 else 1 / s if k == 3 else 1 / (s ** 2 * (s - r))
def ji(a0: Real, a1: Real, a2: Real, a3: Real, a4: Real, l: Real, r: Real, k: Nat) -> Real:
    return sel(-a0, -a1, -a2, a3, a4 + (nm(a0, a1, a2) + a4 * r) ** 2 / l, k) / a3 ** 2
def fin(a0: Real, a1: Real, a2: Real, a3: Real, a4: Real, h0: Real, h1: Real, h2: Real, t: Real, lam: Real) -> Real:
    r = nm(h0, h1, h2)
    top = a3 + nm(a0, a1, a2) * r + a4 * r ** 2
    v = (h0 ** 2 + h1 ** 2 + h2 ** 2) / 3
    return max(0, a3 + a4 * v + ((a3 - t) ** 2 + ((a0 * h0) ** 2 + (a1 * h1) ** 2 + (a2 * h2) ** 2) / 3 + a4 * (2 * (a3 - t + nm(a0, a1, a2) * r) + a4 * r ** 2) * v) / (lam - top)) if top < lam else 1000000000000
def subc(x: Real, y: Real, z: Real, h0: Real, h1: Real, h2: Real, t: Real, lam: Real) -> Real:
    r = nm(h0, h1, h2)
    @table(3)
    def xx(k: Nat) -> Real:
        return sel(x, y, z, 0, 0, k)
    @table(3)
    def ro(a: Nat) -> Real:
        return rh(a, we(a), x, y, z)
    @table(3, 5)
    def iv(a: Nat, k: Nat) -> Real:
        return jr(a, ro(a), x, y, z, r, k)
    @table(5)
    def ju(k: Nat) -> Real:
        return sum(wc(a) * iv(a, k) for a in range(3)) + sel(0, 0, 0, 0.0001, 0, k)
    @table(5)
    def jw(k: Nat) -> Real:
        return ji(ju(0), ju(1), ju(2), ju(3), ju(4), sum(wc(a) / (ro(a) + r) for a in range(3)), r, k)
    @table(3, 5)
    def i2(a: Nat, k: Nat) -> Real:
        return jm(iv(a, 0), iv(a, 1), iv(a, 2), iv(a, 3), iv(a, 4), iv(a, 0), iv(a, 1), iv(a, 2), iv(a, 3), iv(a, 4), r, k)
    @table(3, 5)
    def i3(a: Nat, k: Nat) -> Real:
        return jm(i2(a, 0), i2(a, 1), i2(a, 2), i2(a, 3), i2(a, 4), iv(a, 0), iv(a, 1), iv(a, 2), iv(a, 3), iv(a, 4), r, k)
    @table(3, 3, 5)
    def jx(a: Nat, d: Nat, k: Nat) -> Real:
        return xx(d) - nr(a, d) if k == 3 else real(1) if k == d else real(0)
    @table(3, 5)
    def gu(d: Nat, k: Nat) -> Real:
        return sum(wc(a) * jm(i3(a, 0), i3(a, 1), i3(a, 2), i3(a, 3), i3(a, 4), jx(a, d, 0), jx(a, d, 1), jx(a, d, 2), jx(a, d, 3), jx(a, d, 4), r, k) for a in range(3))
    @table(3, 5)
    def gl(d: Nat, k: Nat) -> Real:
        return jm(gu(d, 0), gu(d, 1), gu(d, 2), gu(d, 3), gu(d, 4), jw(0), jw(1), jw(2), jw(3), jw(4), r, k)
    @table(5)
    def rn(a: Nat) -> Real:
        return rh(a, 0, x, y, z)
    @table(5, 5)
    def jv(a: Nat, k: Nat) -> Real:
        return jr(a, rn(a), x, y, z, r, k) if 2 * r < rn(a) else sel(0, 0, 0, 20000, 0, k)
    @table(3, 9, 64)
    def ps(a: Nat, j: Nat, m: Nat) -> Real:
        return 1 / (ro(a) + pr(a, j, m)) if m < pn(a, j) else 0
    @table(3, 9, 64)
    def pd(a: Nat, j: Nat, m: Nat) -> Real:
        return (x - py(a, j, m, 0)) ** 2 + (y - py(a, j, m, 1)) ** 2 + (z - py(a, j, m, 2)) ** 2 if m < pn(a, j) else 0
    @table(3, 9, 64)
    def pz(a: Nat, j: Nat, m: Nat) -> Real:
        return pd(a, j, m) * ps(a, j, m) ** 2 if m < pn(a, j) else 0
    @table(3, 9, 64)
    def pp(a: Nat, j: Nat, m: Nat) -> Real:
        return om(a, j, m) * (1 - pz(a, j, m)) ** (nj(j) - 1) * ps(a, j, m) ** 2 if m < pn(a, j) else 0
    @table(3, 9)
    def pa(a: Nat, j: Nat) -> Real:
        return sum(pp(a, j, m) for m in range(pn(a, j)))
    @table(3, 9)
    def pb(a: Nat, j: Nat) -> Real:
        return sum(pp(a, j, m) * pd(a, j, m) * ps(a, j, m) for m in range(pn(a, j)))
    @table(3, 9, 5)
    def ph(a: Nat, j: Nat, k: Nat) -> Real:
        return 2 * real(nj(j)) * (sum(pp(a, j, m) * py(a, j, m, k) for m in range(pn(a, j))) - xx(k) * pa(a, j) + (xx(k) - nr(a, k)) / ro(a) * pb(a, j)) if k < 3 else sum(om(a, j, m) * (1 - pz(a, j, m)) ** nj(j) for m in range(pn(a, j))) if k == 3 else real(nj(j)) * sum(pp(a, j, m) * (1 + 2 * (sqrt(pd(a, j, m)) + r) * ps(a, j, m)) ** 2 for m in range(pn(a, j)))
    @table(3, 9)
    def th(a: Nat, j: Nat) -> Real:
        return max(0, min(1, ph(a, j, 3) * ro(a) * ju(3)))
    @table(3, 5)
    def jp(a: Nat, k: Nat) -> Real:
        return sum(cj(j) * th(a, j) * ph(a, j, k) for j in range(9))
    @table(5)
    def jn(k: Nat) -> Real:
        return sum(wc(a) * jm(iv(a, 0), iv(a, 1), iv(a, 2), iv(a, 3), iv(a, 4), jp(a, 0), jp(a, 1), jp(a, 2), jp(a, 3), jp(a, 4), r, k) for a in range(3))
    @table(5)
    def jb(k: Nat) -> Real:
        return sum(wc(a) * sum(cj(j) * th(a, j) ** 2 / 2 for j in range(9)) * i2(a, k) for a in range(3))
    @table(5)
    def jq(k: Nat) -> Real:
        return sum(nz(a) * jv(a, k) for a in range(5)) + sum(0.125 * jm(gl(d, 0), gl(d, 1), gl(d, 2), gl(d, 3), gl(d, 4), gl(d, 0), gl(d, 1), gl(d, 2), gl(d, 3), gl(d, 4), r, k) for d in range(3)) + par(1) * ju(k) + sel(0, 0, 0, par(2) - par(0), 0, k) + jm(jb(0), jb(1), jb(2), jb(3), jb(4), jw(0), jw(1), jw(2), jw(3), jw(4), r, k) + (jn(k) if k == 4 else -jn(k))
    return fin(jq(0), jq(1), jq(2), jq(3), jq(4), h0, h1, h2, t, lam) if 6 * r < ro(0) and 6 * r < ro(1) and 6 * r < ro(2) else 1000000000000
def lo(p: Nat, i: Nat, k: Nat) -> Real:
    return ln(k, ilo(p, i, k))
def hi(p: Nat, i: Nat, k: Nat) -> Real:
    return ln(k, ihi(p, i, k))
def vol(p: Nat, i: Nat) -> Real:
    return prod(hi(p, i, k) - lo(p, i, k) for k in range(3))
def hw(p: Nat, i: Nat, n: Nat, k: Nat) -> Real:
    return (hi(p, i, k) - lo(p, i, k)) / real(n) / 2
def ce(p: Nat, i: Nat, n: Nat, a: Nat, k: Nat) -> Real:
    return lo(p, i, k) + (2 * real(a) + 1) * hw(p, i, n, k)
def wint(p: Nat, i: Nat) -> Real:
    @table(3)
    def ro(a: Nat) -> Real:
        return rh(a, we(a), ce(p, i, 1, 0, 0), ce(p, i, 1, 0, 1), ce(p, i, 1, 0, 2))
    w = 1 / (sum(wc(a) * (1 / ro(a)) for a in range(3)))
    return vol(p, i) * (w + sum(wc(a) * w ** 2 / (2 * ro(a) ** 3) for a in range(3)) * sum(hw(p, i, 1, k) ** 2 for k in range(3)) / 3)
def gf(b: Real, d: Real) -> Real:
    return d * erf(b * d) / 2 + exp(-((b * d) ** 2)) / (2 * b * sqrt(pi))
@table(nl(), nl(), 3, 11)
def gt(i: Nat, j: Nat, k: Nat, s: Nat) -> Real:
    return gf(gb(s), ln(k, i) - ln(k, j)) if s < 10 else abs(ln(k, i) - ln(k, j)) / 2
def g1(a: Nat, b: Nat, c: Nat, d: Nat, k: Nat, s: Nat) -> Real:
    return gt(b, c, k, s) - gt(a, c, k, s) - gt(b, d, k, s) + gt(a, d, k, s)
def g2(p: Nat, i: Nat, j: Nat, k: Nat, s: Nat) -> Real:
    return g1(ilo(p, i, k), ihi(p, i, k), ilo(p, j, k), ihi(p, j, k), k, s)
def g3(p: Nat, i: Nat, j: Nat, s: Nat) -> Real:
    return g1(ilo(p, i, 2), ihi(p, i, 2), nl() - 1 - ihi(p, j, 2), nl() - 1 - ilo(p, j, 2), 2, s)
def gr(p: Nat, i: Nat, j: Nat) -> Real:
    return sum(gw(p, s) * (g2(p, i, j, 0, s) * g2(p, i, j, 1, s) * (g2(p, i, j, 2, s) + g3(p, i, j, s) if p == 0 else g2(p, i, j, 2, s) - g3(p, i, j, s))) for s in range(11))
def gx(i: Nat) -> Real:
    return exp(real(i) / 10000) - 1
def trace(p: Nat) -> Real:
    return sum(sum((qq(p, i) * uu(p, i, k)) ** 2 * wint(p, i) for i in range(sz(p, 0))) / dd(p, k) for k in range(sz(p, 3)))

assert 0 <= par(1) and par(1) <= 2 and 0 < par(2) and par(2) + 0.3 <= par(0) and par(0) <= 1.88278
assert all(0 <= cj(j) for j in range(9))
assert all((real(i) + 1) / 200000 * sum(cj(j) * (1 - (real(i) / 200000) ** 2) ** nj(j) for j in range(9)) <= 1 for i in range(200000))
assert all(0 <= om(a, j, m) and om(a, j, pn(a, j) - 1 - m) == om(a, j, m) and all(py(a, j, pn(a, j) - 1 - m, k) == (-py(a, j, m, k) if k == 2 else py(a, j, m, k)) for k in range(3)) for a in range(3) for j in range(9) for m in range(pn(a, j)))
assert show(2 * (trace(0) + trace(1)) + sum(wc(a) * cj(j) * pk(a, j) / 2 for a in range(3) for j in range(9))) <= show(17 * par(1))
assert all(0 < gb(s) for s in range(10))
assert all(0 < eta(p) and eta(p) < 0.9 and all(0 <= gw(p, s) for s in range(11)) and 1 <= ((0.9984 - eta(p)) / 2 * gx(200000) + par(2)) * gw(p, 10) for p in range(2))
assert all(1 <= ((0.9984 - eta(p)) / 2 * gx(i) + par(2)) * (sum(gw(p, s) * exp(-gx(i + 1) / (4 * gb(s) ** 2)) for s in range(10)) + gw(p, 10)) for p in range(2) for i in range(200000))
assert all(lo(p, sz(p, 2), k) == (real(0) if k == 2 else -real(200)) and hi(p, sz(p, 2), k) == 200 for p in range(2) for k in range(3))
assert all(i < sz(p, 1) or (tr(p, i, 0) < i and tr(p, i, 1) < i and tr(p, i, 2) < 3 and all(lo(p, tr(p, i, 0), k) == lo(p, i, k) and hi(p, tr(p, i, 1), k) == hi(p, i, k) and ((k == tr(p, i, 2) and lo(p, tr(p, i, 1), k) == hi(p, tr(p, i, 0), k)) or (lo(p, tr(p, i, 1), k) == lo(p, i, k) and hi(p, tr(p, i, 0), k) == hi(p, i, k))) for k in range(3))) for p in range(2) for i in range(sz(p, 2) + 1))
assert all(0 < qq(p, i) and 0 < kk(p, i) and 0 < ns(p, i) and 0 <= lo(p, i, 2) and ln(2, nl() - 1 - ilo(p, i, 2)) == -lo(p, i, 2) and ln(2, nl() - 1 - ihi(p, i, 2)) == -hi(p, i, 2) and qq(p, i) * vol(p, i) * real(ns(p, i)) ** 3 < 1000000000000 and all(lo(p, i, k) < hi(p, i, k) and kk(p, i) * (hi(p, i, k) - lo(p, i, k)) < pi for k in range(3)) for p in range(2) for i in range(sz(p, 0)))
assert all(hi(p, i, 0) <= lo(p, j, 0) or hi(p, j, 0) <= lo(p, i, 0) or hi(p, i, 1) <= lo(p, j, 1) or hi(p, j, 1) <= lo(p, i, 1) or hi(p, i, 2) <= lo(p, j, 2) or hi(p, j, 2) <= lo(p, i, 2) for p in range(2) for i in range(sz(p, 0)) for j in range(i))
assert all(i < sz(p, 0) or subc(ce(p, i, 1, 0, 0), ce(p, i, 1, 0, 1), ce(p, i, 1, 0, 2), hw(p, i, 1, 0), hw(p, i, 1, 1), hw(p, i, 1, 2), 0, 0) < 1000000000000 for p in range(2) for i in range(sz(p, 1)))
assert all(sum(subc(ce(p, i, ns(p, i), a, 0), ce(p, i, ns(p, i), b, 1), ce(p, i, ns(p, i), c, 2), hw(p, i, ns(p, i), 0), hw(p, i, ns(p, i), 1), hw(p, i, ns(p, i), 2), tt(p, i), eta(p) / 2 * kk(p, i) ** 2) for a in range(ns(p, i)) for b in range(ns(p, i)) for c in range(ns(p, i))) <= qq(p, i) * vol(p, i) * real(ns(p, i)) ** 3 for p in range(2) for i in range(sz(p, 0)))
assert all(0 < dd(p, k) for p in range(2) for k in range(sz(p, 3)))
assert all(psd(sz(p, 3), lambda k, l: sum(qq(p, i) * uu(p, i, k) * uu(p, i, l) for i in range(sz(p, 0))) + (1 - dd(p, k) if k == l else 0)) for p in range(2))
def mat(p: Nat, i: Nat, j: Nat) -> Real:
    return (1 / qq(p, i) if i == j else 0) + sum(uu(p, i, k) * uu(p, j, k) for k in range(sz(p, 3))) - gr(p, i, j)
assert all(psd(sz(p, 0), lambda i, j: 2 * mat(p, i, j) if j < i else mat(p, i, j) if i == j else 0) for p in range(2))
```

The certificate's arrays, by value or by size: par = [1.88277999999999, 1.18, 0.3827799999999899]; pn = [[2, 12, 18, 28, 42, 56, 64, 56, 24], [2, 12, 18, 28, 42, 56, 64, 56, 0], [2, 12, 18, 28, 42, 56, 64, 54, 24]]; py: 3 × 9 × 100 × 3; om: 3 × 9 × 100; cj: 9; nl = 1109; ln: 3 × 1109; gb: 10; eta = [0.055, 0.11]; sz = [[6398, 14200, 28398, 7], [2890, 11054, 22106, 1]]; ilo: 2 × 28399 × 3; ihi: 2 × 28399 × 3; tr: 2 × 28399 × 3; ns: 2 × 6398; tt: 2 × 6398; qq: 2 × 6398; kk: 2 × 6398; uu: 2 × 6398 × 7; dd: 2 × 7; gw: 2 × 11.

The calls to `show` printed:

```text
[20.05993667591504369361599 +/- 5.74e-17]
[20.05999999999999894306768 +/- 5.57e-25]
```

## Proof

Comments that start with `-->` or `/->` are Lean's own output: what is new in the first goal and its hypotheses before the next tactic, apart from very long entries. In them, … is a subterm that hasn't changed since that goal or hypothesis was last shown.

```lean
noncomputable section
open Finset Numerics MeasureTheory
abbrev X := Fin 3 → ℝ
def Bx (l h : X) : Set X := Set.univ.pi fun k => Set.Ioc (l k) (h k)
lemma mBx (l h : X) : MeasurableSet (Bx l h) := MeasurableSet.univ_pi fun _ => measurableSet_Ioc
lemma iBx {l h : X} {f : X → ℝ} (hf : Continuous f) : Integrable f (volume.restrict (Bx l h)) :=
  (hf.integrableOn_Icc (a:=l) (b:=h)).mono_set fun x hx => ⟨fun k => (hx k trivial).1.le, fun k => (hx k trivial).2⟩
lemma rBx (l h : X) : volume.restrict (Bx l h) = Measure.pi fun k => volume.restrict (Set.Ioc (l k) (h k)) := by
  rw [Bx, volume_pi, Measure.restrict_pi_pi]
lemma fub {n} (μ : Fin (n+1) → Measure ℝ) [∀ i, SigmaFinite (μ i)] (k : Fin (n+1)) {f : (Fin (n+1) → ℝ) → ℝ} (hf : Integrable f (Measure.pi μ)) :
    (∫ x, f x ∂Measure.pi μ = ∫ t, ∫ y, f (k.insertNth t y) ∂Measure.pi (fun j => μ (k.succAbove j)) ∂μ k) ∧
    ∫ x, f x ∂Measure.pi μ = ∫ y, ∫ t, f (k.insertNth t y) ∂μ k ∂Measure.pi (fun j => μ (k.succAbove j)) := by
  have m := (measurePreserving_piFinSuccAbove μ k).symm
  --> m : MeasurePreserving (⇑(MeasurableEquiv.piFinSuccAbove (fun i => ℝ) k).symm) ((μ k).prod (Measure.pi fun j => μ (k.succAbove j))) (Measure.pi μ)
  have i := m.integrable_comp_of_integrable hf
  --> i : Integrable (f ∘ ⇑(MeasurableEquiv.piFinSuccAbove (fun i => ℝ) k).symm) ((μ k).prod (Measure.pi fun j => μ (k.succAbove j)))
  rw [← m.integral_comp']
  --> ⊢ ∫ (x : ℝ × (Fin n → ℝ)), f ((MeasurableEquiv.piFinSuccAbove (fun i => ℝ) k).symm x) ∂(μ k).prod (Measure.pi fun j => μ (k.succAbove j)) = … ∧ ∫ (x : ℝ × (Fin n → ℝ)), f ((MeasurableEquiv.piFinSuccAbove (fun i => ℝ) k).symm x) ∂(μ k).prod (Measure.pi fun j => μ (k.succAbove j)) = …
  exact ⟨integral_prod _ i, integral_prod_symm _ i⟩
lemma fibre {l h : X} (k : Fin 3) (hl : l k ≤ h k) {f : X → ℝ} (hf : Continuous f)
    (H : ∀ x, 0 ≤ ∫ t in l k..h k, f (Function.update x k t)) : 0 ≤ ∫ x in Bx l h, f x := by
  have i := iBx (l:=l) (h:=h) hf
  --> i : Integrable f (volume.restrict (Bx l h))
  rw [rBx] at *
  --> i : Integrable f (Measure.pi fun k => volume.restrict (Set.Ioc (l k) (h k)))
  --> ⊢ 0 ≤ ∫ (x : X), f x ∂Measure.pi fun k => volume.restrict (Set.Ioc (l k) (h k))
  rw [(fub _ k i).2]
  --> ⊢ 0 ≤ ∫ (y : Fin 2 → ℝ), ∫ (t : ℝ) in Set.Ioc (l k) (h k), f (k.insertNth t y) ∂volume ∂Measure.pi fun j => volume.restrict (Set.Ioc (l (k.succAbove j)) (h (k.succAbove j)))
  refine integral_nonneg fun y => ?_
  --> y : Fin 2 → ℝ  ⊢ 0 y ≤ ∫ (t : ℝ) in Set.Ioc (l k) (h k), f (k.insertNth t y) ∂volume
  simpa [intervalIntegral.integral_of_le hl] using H (k.insertNth 0 y)
lemma poin1 {a b κ : ℝ} (ab : a < b) (k0 : 0 < κ) (k1 : κ*(b-a) < Real.pi) {f g : ℝ → ℝ}
    (d : ∀ t, HasDerivAt f (g t) t) (cg : Continuous g) (z : ∫ t in a..b, f t = 0) : 0 ≤ ∫ t in a..b, (g t^2 - κ^2*f t^2) := by
  have cf : Continuous f := continuous_iff_continuousAt.2 fun t => (d t).continuousAt
  let F := fun t => ∫ s in a..t, f s
  let T := fun t => Real.tan (κ*(t-(a+b)/2))
  have dF t : HasDerivAt F (f t) t := (cf.integral_hasStrictDerivAt a t).hasDerivAt
  have D : ∀ t ∈ Set.Icc a b, HasDerivAt (fun t => -κ^2*(2*(F t*f t) + κ*(T t*(F t*F t))))
      (g t^2-κ^2*f t^2 - ((g t+κ^2*F t)^2 + κ^2*(f t+κ*T t*F t)^2)) t := by
    intro t ht
    --> t : ℝ;  ht : t ∈ Set.Icc a b
    have c : Real.cos (κ*(t-(a+b)/2)) ≠ 0 := (Real.cos_pos_of_mem_Ioo ⟨by nlinarith [ht.1], by nlinarith [ht.2]⟩).ne'
    have dT : HasDerivAt T ((1+T t^2)*κ) t := by
      have := (Real.hasDerivAt_tan c).comp t (((hasDerivAt_id' t).sub_const ((a+b)/2)).const_mul κ)
      --> this : HasDerivAt (Real.tan ∘ fun y => κ * (y - (a + b) / 2)) (1 / Real.cos (κ * (t - (a + b) / 2)) ^ 2 * (κ * 1)) t
      refine this.congr_deriv ?_
      --> ⊢ 1 / Real.cos (κ * (t - (a + b) / 2)) ^ 2 * (κ * 1) = (1 + T t ^ 2) * κ
      rw [← Real.inv_one_add_tan_sq c]; /-> ⊢ 1 / (1 + Real.tan (κ * (t - (a + b) / 2)) ^ 2)⁻¹ * (κ * 1) = (1 + T t ^ 2) * κ -/ simp [T]
    exact (((((dF t).fun_mul (d t)).const_mul 2).fun_add ((dT.fun_mul ((dF t).fun_mul (dF t))).const_mul κ)).const_mul _).congr_deriv (by ring)
  have := intervalIntegral.sub_le_integral_of_hasDeriv_right_of_le (φ:=fun t => g t^2-κ^2*f t^2) ab.le (fun t ht => (D t ht).continuousAt.continuousWithinAt)
    (fun t ht => (D t (Set.Ioo_subset_Icc_self ht)).hasDerivWithinAt) (Continuous.integrableOn_Icc (by fun_prop)) (fun t _ => sub_le_self _ (by positivity))
  --> this : -κ ^ 2 * (2 * (F b * f b) + κ * (T b * (F b * F b))) - -κ ^ 2 * (2 * (F a * f a) + κ * (T a * (F a * F a))) ≤ ∫ (y : ℝ) in a..b, g y ^ 2 - κ ^ 2 * f y ^ 2
  simpa [F, z] using this
macro "ii" : tactic => `(tactic| (apply Continuous.intervalIntegrable; fun_prop))
lemma poin2 {a b κ : ℝ} (ab : a < b) (k0 : 0 < κ) (k1 : κ*(b-a) < Real.pi) {f g v : ℝ → ℝ}
    (d : ∀ t, HasDerivAt f (g t) t) (cg : Continuous g) (cv : Continuous v) :
    0 ≤ ∫ t in a..b, (g t^2 + κ^2*(f t-v t)^2 - κ^2*(f t-(∫ s in a..b, v s)/(b-a))^2) := by
  have cf : Continuous f := continuous_iff_continuousAt.2 fun t => (d t).continuousAt
  have Z (f : ℝ → ℝ) (c : Continuous f) : ∫ t in a..b, (f t - (∫ s in a..b, f s)/(b-a)) = 0 := by
    have := sub_pos.2 ab
    --> this : 0 < b - a
    rw [intervalIntegral.integral_sub (by ii) (by ii), intervalIntegral.integral_const, smul_eq_mul]; field_simp; /-> ⊢ (∫ (x : ℝ) in a..b, f x) * (1 - 1) = 0 -/ ring
  have z := Z f cf
  --> z : ∫ (t : ℝ) in a..b, f t - (∫ (s : ℝ) in a..b, f s) / (b - a) = 0
  have z' := Z v cv
  --> z' : ∫ (t : ℝ) in a..b, v t - (∫ (s : ℝ) in a..b, v s) / (b - a) = 0
  generalize (∫ s in a..b, f s)/(b-a) = m at z
  --> m : ℝ;  z : ∫ (t : ℝ) in a..b, f t - m = 0
  generalize (∫ s in a..b, v s)/(b-a) = n at *
  --> n : ℝ;  z' : ∫ (t : ℝ) in a..b, v t - n = 0
  --> ⊢ 0 ≤ ∫ (t : ℝ) in a..b, g t ^ 2 + κ ^ 2 * (f t - v t) ^ 2 - κ ^ 2 * (f t - n) ^ 2
  have p := poin1 ab k0 k1 (fun t => (d t).sub_const m) cg z
  --> p : 0 ≤ ∫ (t : ℝ) in a..b, g t ^ 2 - κ ^ 2 * (f t - m) ^ 2
  refine le_trans ?_ (intervalIntegral.integral_mono_on (f:=fun t => (g t^2-κ^2*(f t-m)^2) + (2*κ^2*(n-m))*(v t-n)) ab.le (by ii) (by ii) fun t _ => ?_)
  --> ⊢ 0 ≤ ∫ (u : ℝ) in a..b, g u ^ 2 - κ ^ 2 * (f u - m) ^ 2 + 2 * κ ^ 2 * (n - m) * (v u - n)
  · rw [intervalIntegral.integral_add (by ii) (by ii), intervalIntegral.integral_const_mul, z']; /-> ⊢ 0 ≤ (∫ (x : ℝ) in a..b, g x ^ 2 - κ ^ 2 * (f x - m) ^ 2) + 2 * κ ^ 2 * (n - m) * 0 -/ linarith
  --> t : ℝ;  x✝ : t ∈ Set.Icc a b  ⊢ g t ^ 2 - κ ^ 2 * (f t - m) ^ 2 + 2 * κ ^ 2 * (n - m) * (v t - n) ≤ …
  · nlinarith [sq_nonneg (κ*(f t-v t-m+n))]
def Dk (u : X → ℝ) (k : Fin 3) (x : X) := fderiv ℝ u x (Pi.single k 1)
def GS (u : X → ℝ) (x : X) := ∑ k, Dk u k x^2
lemma poin {l h : X} {κ : ℝ} (k0 : 0 < κ) (H : ∀ k, l k < h k ∧ κ*(h k-l k) < Real.pi) {u : X → ℝ} (hu : ContDiff ℝ (⊤:ℕ∞) u) :
    ∃ c, ∫ x in Bx l h, κ^2*(u x-c)^2 ≤ ∫ x in Bx l h, GS u x := by
  have cu := hu.continuous
  --> cu : Continuous u
  have cd k : Continuous (Dk u k) := (hu.continuous_fderiv (by simp)).clm_apply continuous_const
  let A (k : Fin 3) (v : X → ℝ) (x : X) := (∫ t in l k..h k, v (Function.update x k t))/(h k-l k)
  have S k v (cv : Continuous v) : Continuous (A k v) ∧ 0 ≤ (∫ x in Bx l h, Dk u k x^2) + (∫ x in Bx l h, κ^2*(u x-v x)^2) - ∫ x in Bx l h, κ^2*(u x-A k v x)^2 := by
    have c : Continuous (A k v) := (intervalIntegral.continuous_parametric_intervalIntegral_of_continuous' (f:=fun (x:X) t => v (Function.update x k t)) (cv.comp (continuous_update k)) _ _).div_const _
    refine ⟨c, ?_⟩
    --> ⊢ 0 ≤ ((∫ (x : X) in Bx l h, Dk u k x ^ 2) + ∫ (x : X) in Bx l h, κ ^ 2 * (u x - v x) ^ 2) - ∫ (x : X) in Bx l h, κ ^ 2 * (u x - A k v x) ^ 2
    rw [← integral_add (iBx (by fun_prop)) (iBx (by fun_prop)), ← integral_sub (iBx (by fun_prop)) (iBx (by fun_prop))]
    --> ⊢ 0 ≤ ∫ (a : X) in Bx l h, Dk u k a ^ 2 + κ ^ 2 * (u a - v a) ^ 2 - κ ^ 2 * (u a - A k v a) ^ 2
    refine fibre k (H k).1.le (by fun_prop) fun x => ?_
    --> x : Fin 3 → ℝ
    --> ⊢ 0 ≤ ∫ (t : ℝ) in l k..h k, Dk u k (Function.update x k t) ^ 2 + κ ^ 2 * (u (Function.update x k t) - v (Function.update x k t)) ^ 2 - κ ^ 2 * (u (Function.update x k t) - A k v (Function.update x k t)) ^ 2
    simp only [A, Function.update_idem]
    --> ⊢ 0 ≤ ∫ (t : ℝ) in l k..h k, … - κ ^ 2 * (u (Function.update x k t) - (∫ (t : ℝ) in l k..h k, v (Function.update x k t)) / (h k - l k)) ^ 2
    exact poin2 (f:=fun t => u (Function.update x k t)) (g:=fun t => Dk u k (Function.update x k t)) (H k).1 k0 (H k).2 (fun t => (hu.differentiable (by simp) _).hasFDerivAt.comp_hasDerivAt t (hasDerivAt_update x k t)) (by fun_prop) (by fun_prop)
  obtain ⟨c0,s0⟩ := S 0 u cu
  --> c0 : Continuous (A 0 u)
  --> s0 : 0 ≤ ((∫ (x : X) in Bx l h, Dk u 0 x ^ 2) + ∫ (x : X) in Bx l h, κ ^ 2 * (u x - u x) ^ 2) - ∫ (x : X) in Bx l h, κ ^ 2 * (u x - A 0 u x) ^ 2
  obtain ⟨c1,s1⟩ := S 1 _ c0
  --> c1 : Continuous (A 1 (A 0 u))
  --> s1 : 0 ≤ ((∫ (x : X) in Bx l h, Dk u 1 x ^ 2) + ∫ (x : X) in Bx l h, κ ^ 2 * (u x - A 0 u x) ^ 2) - ∫ (x : X) in Bx l h, κ ^ 2 * (u x - A 1 (A 0 u) x) ^ 2
  obtain ⟨c2,s2⟩ := S 2 _ c1
  --> c2 : Continuous (A 2 (A 1 (A 0 u)))
  --> s2 : 0 ≤ ((∫ (x : X) in Bx l h, Dk u 2 x ^ 2) + ∫ (x : X) in Bx l h, κ ^ 2 * (u x - A 1 (A 0 u) x) ^ 2) - ∫ (x : X) in Bx l h, κ ^ 2 * (u x - A 2 (A 1 (A 0 u)) x) ^ 2
  obtain ⟨c,e⟩ : ∃ c, ∀ x, A 2 (A 1 (A 0 u)) x = c := by
    have (x:X) a b c : Function.update (Function.update (Function.update x 2 c) 1 b) 0 a = ![a,b,c] := by
      ext k; /-> k : Fin 3  ⊢ Function.update (Function.update (Function.update x 2 c) 1 b) 0 a k = ![a, b, c] k -/ fin_cases k <;> simp
    exact ⟨A 2 (A 1 (A 0 u)) 0, fun x => by simp only [A, this]⟩
  use c
  --> ⊢ ∫ (x : X) in Bx l h, κ ^ 2 * (u x - c) ^ 2 ≤ ∫ (x : X) in Bx l h, GS u x
  simp only [e] at s2
  --> s2 : 0 ≤ … - ∫ (x : X) in Bx l h, κ ^ 2 * (u x - c) ^ 2
  simp only [sub_self, zero_pow two_ne_zero, mul_zero, integral_zero] at s0
  --> s0 : 0 ≤ (∫ (x : X) in Bx l h, Dk u 0 x ^ 2) + 0 - ∫ (x : X) in Bx l h, κ ^ 2 * (u x - A 0 u x) ^ 2
  unfold GS
  --> ⊢ ∫ (x : X) in Bx l h, κ ^ 2 * (u x - c) ^ 2 ≤ ∫ (x : X) in Bx l h, ∑ k, Dk u k x ^ 2
  rw [integral_finset_sum _ fun k _ => iBx (by fun_prop), Fin.sum_univ_three]
  --> ⊢ … ≤ ((∫ (a : X) in Bx l h, Dk u 0 a ^ 2) + ∫ (a : X) in Bx l h, Dk u 1 a ^ 2) + ∫ (a : X) in Bx l h, Dk u 2 a ^ 2
  linarith
lemma bmono (c h : X) (hh : ∀ k, 0 ≤ h k) (A : ℝ) (n : Fin 3 → ℕ) : ∫ x in Bx (c-h) (c+h), A * ∏ k, (x k-c k)^n k = A * ∏ k, (h k^(n k+1)-(-h k)^(n k+1))/(n k+1) := by
  rw [integral_const_mul, rBx, integral_fintype_prod_eq_prod (fun k (t:ℝ) => (t-c k)^n k)]
  --> ⊢ A * ∏ i, ∫ (x : ℝ) in Set.Ioc ((c - h) i) ((c + h) i), (x - c i) ^ n i = …
  congr 2; ext k
  --> k : Fin 3  ⊢ ∫ (x : ℝ) in Set.Ioc ((c - h) k) ((c + h) k), (x - c k) ^ n k = …
  rw [← intervalIntegral.integral_of_le (by simp only [Pi.sub_apply, Pi.add_apply]; linarith [hh k]), intervalIntegral.integral_comp_sub_right (fun t => t^n k)]
  --> ⊢ ∫ (x : ℝ) in (c - h) k - c k..(c + h) k - c k, x ^ n k = (h k ^ (n k + 1) - (-h k) ^ (n k + 1)) / (↑(n k) + 1)
  simp
def dt (a : ℕ → ℝ) (c x : X) := a 0*(x 0-c 0)+a 1*(x 1-c 1)+a 2*(x 2-c 2)
def ds (x c : X) := (x 0-c 0)^2+(x 1-c 1)^2+(x 2-c 2)^2
lemma bpoly (c h : X) (hh : ∀ k, 0 ≤ h k) (A B e k : ℝ) (g : ℕ → ℝ) {f : X → ℝ} (hf : Continuous f)
    (H : ∀ x ∈ Bx (c-h) (c+h), f x ≤ A+B*dt g c x+e*ds x c+k*dt g c x^2) :
    ∫ x in Bx (c-h) (c+h), f x ≤ 8*h 0*h 1*h 2*(A+e*(h 0^2+h 1^2+h 2^2)/3+k*((g 0*h 0)^2+(g 1*h 1)^2+(g 2*h 2)^2)/3) := by
  let a := ![A,B*g 0,B*g 1,B*g 2,e+k*g 0^2,e+k*g 1^2,e+k*g 2^2,2*k*g 0*g 1,2*k*g 0*g 2,2*k*g 1*g 2]
  let n : Fin 10 → Fin 3 → ℕ := ![![0,0,0],![1,0,0],![0,1,0],![0,0,1],![2,0,0],![0,2,0],![0,0,2],![1,1,0],![1,0,1],![0,1,1]]
  refine (setIntegral_mono_on (g:=fun x => ∑ i, a i*∏ k, (x k-c k)^n i k) (iBx hf) (iBx (by fun_prop)) (mBx _ _) fun x hx => (H x hx).trans_eq ?_).trans_eq ?_
  --> x : X;  hx : x ∈ Bx (c - h) (c + h)
  --> ⊢ A + B * dt g c x + e * ds x c + k * dt g c x ^ 2 = ∑ i, a i * ∏ k, (x k - c k) ^ n i k
  · simp [a,n,Fin.sum_univ_succ,Fin.prod_univ_three,dt,ds]; ring
  --> ⊢ ∫ (x : X) in Bx (c - h) (c + h), ∑ i, a i * ∏ k, (x k - c k) ^ n i k = …
  · rw [integral_finset_sum _ fun k _ => iBx (by fun_prop)]
    --> ⊢ ∑ i, ∫ (a_1 : X) in Bx (c - h) (c + h), a i * ∏ k, (a_1 k - c k) ^ n i k = …
    simp only [bmono c h hh]
    --> ⊢ ∑ x, a x * ∏ k, (h k ^ (n x k + 1) - (-h k) ^ (n x k + 1)) / (↑(n x k) + 1) = …
    simp only [Fin.prod_univ_three]
    --> ⊢ ∑ x, a x * ((h 0 ^ (n x 0 + 1) - (-h 0) ^ (n x 0 + 1)) / (↑(n x 0) + 1) * ((h 1 ^ (n x 1 + 1) - (-h 1) ^ (n x 1 + 1)) / (↑(n x 1) + 1)) * ((h 2 ^ (n x 2 + 1) - (-h 2) ^ (n x 2 + 1)) / (↑(n x 2) + 1))) = …
    simp [a,n,Fin.sum_univ_succ]; /-> ⊢ A * ((h 0 + h 0) * (h 1 + h 1) * (h 2 + h 2)) + ((e + k * g 0 ^ 2) * ((h 0 ^ 3 - (-h 0) ^ 3) / (2 + 1) * (h 1 + h 1) * (h 2 + h 2)) + ((e + k * g 1 ^ 2) * ((h 0 + h 0) * ((h 1 ^ 3 - (-h 1) ^ 3) / (2 + 1)) * (h 2 + h 2)) + (e + k * g 2 ^ 2) * ((h 0 + h 0) * (h 1 + h 1) * ((h 2 ^ 3 - (-h 2) ^ 3) / (2 + 1))))) = … -/ ring
lemma indB (l h x : X) (f : X → ℝ) : (Bx l h).indicator f x = (∏ k, (Set.Ioc (l k) (h k)).indicator (fun _ => (1:ℝ)) (x k)) * f x := by
  classical
  simp only [Set.indicator_apply, prod_boole]; /-> ⊢ (if x ∈ Bx l h then f x else 0) = (if ∀ i ∈ univ, x i ∈ Set.Ioc (l i) (h i) then 1 else 0) * f x -/ simp [Bx]
lemma bsplit (l d : X) (hd : ∀ k, 0 ≤ d k) (n : ℕ) {f : X → ℝ} (hf : Continuous f) :
    ∫ x in Bx l (fun k => l k+n*d k), f x = ∑ a ∈ range n, ∑ b ∈ range n, ∑ c ∈ range n,
      ∫ x in Bx (fun k => l k+(![a,b,c] k:ℕ)*d k) (fun k => l k+((![a,b,c] k:ℕ)+1)*d k), f x := by
  have I l h : Integrable ((Bx l h).indicator f) := (integrable_indicator_iff (mBx l h)).2 (iBx hf)
  have S k t : (Set.Ioc (l k) (l k+n*d k)).indicator (fun _ => (1:ℝ)) t = ∑ a ∈ range n, (Set.Ioc (l k+a*d k) (l k+(a+1)*d k)).indicator (fun _ => (1:ℝ)) t := by
    induction n with
    --> ⊢ (Set.Ioc (l k) (l k + ↑0 * d k)).indicator (fun x => 1) t = ∑ a ∈ range 0, …
    | zero => simp
    | succ n ih =>
      --> ih : (Set.Ioc (l k) (l k + ↑n * d k)).indicator (fun x => 1) t = ∑ a ∈ range n, (Set.Ioc (l k + ↑a * d k) (l k + (↑a + 1) * d k)).indicator (fun x => 1) t
      --> ⊢ (Set.Ioc (l k) (l k + ↑(n + 1) * d k)).indicator (fun x => 1) t = ∑ a ∈ range (n + 1), …
      have := hd k
      --> this : 0 ≤ d k
      have : 0 ≤ n*d k := by positivity
      rw [sum_range_succ, ← ih]; simp only [Set.indicator_apply, Set.mem_Ioc]; push_cast; /-> ⊢ (if l k < t ∧ t ≤ l k + (↑n + 1) * d k then 1 else 0) = (if l k < t ∧ t ≤ l k + ↑n * d k then 1 else 0) + if l k + ↑n * d k < t ∧ t ≤ l k + (↑n + 1) * d k then 1 else 0 -/ grind
  --> S : ∀ (k : Fin 3) (t : ℝ), (Set.Ioc (l k) (l k + ↑n * d k)).indicator (fun x => 1) t = ∑ a ∈ range n, (Set.Ioc (l k + ↑a * d k) (l k + (↑a + 1) * d k)).indicator (fun x => 1) t
  simp only [← integral_indicator (mBx _ _), ← sum_product']
  --> ⊢ ∫ (x : X), (Bx l fun k => l k + ↑n * d k).indicator f x ∂volume = ∑ x ∈ range n ×ˢ range n ×ˢ range n, ∫ (x_1 : X), (Bx (fun k => l k + ↑(![x.1, x.2.1, x.2.2] k) * d k) fun k => l k + (↑(![x.1, x.2.1, x.2.2] k) + 1) * d k).indicator f x_1 ∂volume
  rw [← integral_finset_sum _ fun _ _ => I _ _]
  --> ⊢ … = ∫ (a : X), ∑ i ∈ range n ×ˢ range n ×ˢ range n, (Bx (fun k => l k + ↑(![i.1, i.2.1, i.2.2] k) * d k) fun k => l k + (↑(![i.1, i.2.1, i.2.2] k) + 1) * d k).indicator f a
  congr 1; ext x
  --> x : X  ⊢ … = ∑ i ∈ range n ×ˢ range n ×ˢ range n, … f x
  simp only [indB, sum_product, Fin.prod_univ_three, S, Matrix.cons_val, ← sum_mul, ← mul_sum]
end
noncomputable section
open Finset Numerics MeasureTheory
def Rn (a : ℕ) : X := fun k => nr a k
def rr (a : ℕ) (e : ℝ) (x : X) := rh a e (x 0) (x 1) (x 2)
def Ro (a : ℕ) (x : X) := rr a (we a) x
def UU (x : X) := ∑ a ∈ range 3, wc a*(1/Ro a x) + 0.0001
def GU (d : Fin 3) (x : X) := ∑ a ∈ range 3, wc a*(1/Ro a x*(1/Ro a x)*(1/Ro a x)*(x d-nr a d))
def Kt (a : ℕ) (x y : X) := 1-ds x y*(1/(Ro a x+Ro a y))^2
def YY (a j m : ℕ) : X := fun k => py a j m k
def Phi (a j : ℕ) (x : X) := ∑ m ∈ range (pn a j), om a j m*Kt a x (YY a j m)^nj j
def TH (a j : ℕ) (x : X) := max 0 (min 1 (Phi a j x*Ro a x*UU x))
def WT (t : ℕ → ℕ → ℝ) (x : X) := ∑ a ∈ range 3, ∑ j ∈ range 9, wc a*cj j*(t a j*Phi a j x/Ro a x - t a j^2/2/Ro a x^2/UU x)
def WU (x : X) := WT (fun a j => TH a j x) x
def QQ (x : X) := ∑ a ∈ range 5, nz a*(1/max (rr a 0 x) 0.00005) + ∑ d, 0.125*(GU d x/UU x)^2 + par 1*UU x + (par 2-par 0) - WU x
def CC := ∑ a ∈ range 3, ∑ j ∈ range 9, wc a*cj j*pk a j/2
structure Tst {E : Type} [NormedAddCommGroup E] [NormedSpace ℝ E] (u : E → ℝ) : Prop where
  s : ContDiff ℝ (⊤:ℕ∞) u
  k : HasCompactSupport u
def OneBody : Prop := ∃ (ι : Type) (_ : Fintype ι) (f : ι → X → ℝ), (∀ i, MemLp (f i) 2) ∧
  2*(∑ i, ∫ x, f i x^2/UU x) + CC ≤ 17*par 1 ∧
  ∀ u : X → ℝ, Tst u → ∫ x, QQ x*u x^2 ≤ 0.4992*(∫ x, GS u x) + par 2*(∫ x, u x^2) + ∑ i, (∫ x, f i x*u x)^2
lemma wc0 (a) : 0 < wc a := by unfold wc; /-> ⊢ 0 < if a = 0 then 1.7 else if a = 1 then 7 else 2.95 -/ split_ifs <;> norm_num
lemma we0 (a) : 0 < we a := by unfold we; /-> ⊢ 0 < if a = 0 then 0.18 else if a = 1 then 5e-2 else 0.1 -/ split_ifs <;> norm_num
lemma nz0 (a) : 0 < nz a := by unfold nz; /-> ⊢ 0 < ↑(if a = 0 then 3 else if a = 1 then 7 else if a = 2 then 4 else 1) -/ split_ifs <;> norm_num
lemma ds0 (x y) : 0 ≤ ds x y := by unfold ds; positivity
lemma rre (a e x) : rr a e x = √(ds x (Rn a)+e^2) := rfl
lemma rr0 (a e x) : 0 ≤ rr a e x := Real.sqrt_nonneg _
lemma rr2 (a e x) : rr a e x^2 = (x 0-nr a 0)^2+(x 1-nr a 1)^2+(x 2-nr a 2)^2+e^2 := Real.sq_sqrt (by positivity)
lemma Ro0 (a x) : 0 < Ro a x := Real.sqrt_pos.2 (by have := we0 a; /-> this : 0 < we a  ⊢ 0 < (x 0 - nr a 0) ^ 2 + (x 1 - nr a 1) ^ 2 + (x 2 - nr a 2) ^ 2 + we a ^ 2 -/ positivity)
lemma UU1 (x) : 0.0001 ≤ UU x := le_add_of_nonneg_left (sum_nonneg fun a _ => by have := wc0 a; have := Ro0 a x; /-> this✝ : 0 < wc a;  this : 0 < Ro a x  ⊢ 0 ≤ wc a * (1 / Ro a x) -/ positivity)
lemma UU0 (x) : 0 < UU x := by linarith [UU1 x]
@[fun_prop] lemma crr (a e) : Continuous (rr a e) := by unfold rr rh; /-> ⊢ Continuous fun x => √((x 0 - nr a 0) ^ 2 + (x 1 - nr a 1) ^ 2 + (x 2 - nr a 2) ^ 2 + e ^ 2) -/ fun_prop
@[fun_prop] lemma cRo (a) : Continuous (Ro a) := crr _ _
@[fun_prop] lemma cUU : Continuous UU := by unfold UU; /-> ⊢ Continuous fun x => ∑ a ∈ range 3, wc a * (1 / Ro a x) + 1e-4 -/ fun_prop (disch := exact fun x => (Ro0 _ x).ne')
@[fun_prop] lemma cGU (d) : Continuous (GU d) := by unfold GU; /-> ⊢ Continuous fun x => ∑ a ∈ range 3, wc a * (1 / Ro a x * (1 / Ro a x) * (1 / Ro a x) * (x d - nr a ↑d)) -/ fun_prop (disch := exact fun x => (Ro0 _ x).ne')
@[fun_prop] lemma cPhi (a j) : Continuous (Phi a j) := by unfold Phi Kt ds; /-> ⊢ Continuous fun x => ∑ m ∈ range (pn a j), om a j m * (1 - ((x 0 - YY a j m 0) ^ 2 + (x 1 - YY a j m 1) ^ 2 + (x 2 - YY a j m 2) ^ 2) * (1 / (Ro a x + Ro a (YY a j m))) ^ 2) ^ nj j -/ fun_prop (disch := exact fun x => (add_pos (Ro0 _ x) (Ro0 _ _)).ne')
@[fun_prop] lemma cWU : Continuous WU := by unfold WU WT TH; /-> ⊢ Continuous fun x => ∑ a ∈ range 3, ∑ j ∈ range 9, wc a * cj j * ((fun a j => max 0 (min 1 (Phi a j x * Ro a x * UU x))) a j * Phi a j x / Ro a x - (fun a j => max 0 (min 1 (Phi a j x * Ro a x * UU x))) a j ^ 2 / 2 / Ro a x ^ 2 / UU x) -/ fun_prop (disch := simp [(Ro0 _ _).ne', (UU0 _).ne'])
@[fun_prop] lemma cQQ : Continuous QQ := by unfold QQ; /-> ⊢ Continuous fun x => ∑ a ∈ range 5, nz a * (1 / max (rr a 0 x) 5e-5) + ∑ d, 0.125 * (GU d x / UU x) ^ 2 + par 1 * UU x + (par 2 - par 0) - WU x -/ fun_prop (disch := intro x; have := UU0 x; positivity)
lemma rtri (a e x y) : (rr a e x-rr a e y)^2 ≤ ds x y ∧ ds x y ≤ (rr a e x+rr a e y)^2 := by
  let v (x:X) : EuclideanSpace ℝ (Fin 4) := !₂[x 0-nr a 0,x 1-nr a 1,x 2-nr a 2,e]
  have h x : rr a e x = ‖v x‖ := by simp [v, EuclideanSpace.norm_eq, Fin.sum_univ_four, rr, rh]
  have g : ds x y = ‖v x-v y‖^2 := by simp [v, EuclideanSpace.norm_sq_eq, Fin.sum_univ_four, ds]
  rw [h,h,g]
  --> ⊢ (‖v x‖ - ‖v y‖) ^ 2 ≤ ‖v x - v y‖ ^ 2 ∧ ‖v x - v y‖ ^ 2 ≤ (‖v x‖ + ‖v y‖) ^ 2
  exact ⟨sq_le_sq.2 (by simpa using abs_norm_sub_norm_le (v x) (v y)), by gcongr; /-> ⊢ ‖v x - v y‖ ≤ ‖v x‖ + ‖v y‖ -/ exact norm_sub_le _ _⟩
lemma Kt0 (a x y) : 0 ≤ Kt a x y := by
  rw [Kt, sub_nonneg, one_div_pow, mul_one_div]; /-> ⊢ ds x y / (Ro a x + Ro a y) ^ 2 ≤ 1 -/ exact div_le_one_of_le₀ (rtri ..).2 (sq_nonneg _)
lemma WTle (F : Facts) (t : ℕ → ℕ → ℝ) (x) (H : ∀ a j, 0 ≤ t a j ∧ t a j ≤ 1) : WT t x ≤ WU x := by
  unfold WU WT
  --> ⊢ ∑ a ∈ range 3, ∑ j ∈ range 9, wc a * cj j * (t a j * Phi a j x / Ro a x - t a j ^ 2 / 2 / Ro a x ^ 2 / UU x) ≤ ∑ a ∈ range 3, ∑ j ∈ range 9, wc a * cj j * ((fun a j => TH a j x) a j * Phi a j x / Ro a x - (fun a j => TH a j x) a j ^ 2 / 2 / Ro a x ^ 2 / UU x)
  refine sum_le_sum fun a _ => sum_le_sum fun j hj => mul_le_mul_of_nonneg_left ?_ (mul_nonneg (wc0 a).le (F.2.1 j (mem_range.1 hj)))
  --> a : ℕ;  x✝ : a ∈ range 3;  j : ℕ;  hj : j ∈ range 9
  --> ⊢ t a j * Phi a j x / Ro a x - t a j ^ 2 / 2 / Ro a x ^ 2 / UU x ≤ … - …
  have := Ro0 a x; have := UU0 x
  --> this✝ : 0 < Ro a x;  this : 0 < UU x
  have e t : t*Phi a j x/Ro a x - t^2/2/Ro a x^2/UU x = (t*(Phi a j x*Ro a x*UU x)-t^2/2)/(Ro a x^2*UU x) := by field_simp
  simp only [e, TH]
  --> ⊢ (t a j * (Phi a j x * Ro a x * UU x) - t a j ^ 2 / 2) / (Ro a x ^ 2 * UU x) ≤ (max 0 (min 1 (Phi a j x * Ro a x * UU x)) * (Phi a j x * Ro a x * UU x) - max 0 (min 1 (Phi a j x * Ro a x * UU x)) ^ 2 / 2) / (Ro a x ^ 2 * UU x)
  refine div_le_div_of_nonneg_right ?_ (by positivity)
  --> ⊢ t a j * (Phi a j x * Ro a x * UU x) - t a j ^ 2 / 2 ≤ … - …
  generalize Phi a j x*Ro a x*UU x = p
  --> p : ℝ  ⊢ t a j * p - t a j ^ 2 / 2 ≤ max 0 (min 1 p) * p - max 0 (min 1 p) ^ 2 / 2
  obtain ⟨h0,h1⟩ := H a j
  --> h0 : 0 ≤ t a j;  h1 : t a j ≤ 1
  simp only [max_def, min_def]; /-> ⊢ t a j * p - t a j ^ 2 / 2 ≤ (if 0 ≤ if 1 ≤ p then 1 else p then if 1 ≤ p then 1 else p else 0) * p - (if 0 ≤ if 1 ≤ p then 1 else p then if 1 ≤ p then 1 else p else 0) ^ 2 / 2 -/ split_ifs <;> nlinarith [sq_nonneg (t a j-p)]
end
noncomputable section
open Finset Numerics MeasureTheory
structure Cx where
  (c x : X)
  (s r : ℝ)
  s0 : 0 ≤ s
  sr : s ≤ r
  s2 : s^2 = ds x c
def Jet (C : Cx) (v : ℝ) (a : ℕ → ℝ) := 0 ≤ a 4 ∧ |v-a 3-dt a C.c C.x| ≤ a 4*C.s^2
lemma nm0 (a b c) : 0 ≤ nm a b c := Real.sqrt_nonneg _
lemma Cx.cs (C : Cx) (a : ℕ → ℝ) {n : ℝ} (n0 : 0 ≤ n) (h : a 0^2+a 1^2+a 2^2 ≤ n^2) : |dt a C.c C.x| ≤ n*C.s := by
  apply abs_le_of_sq_le_sq _ (mul_nonneg n0 C.s0)
  --> ⊢ dt a C.c C.x ^ 2 ≤ (n * C.s) ^ 2
  rw [mul_pow, C.s2]
  --> ⊢ dt a C.c C.x ^ 2 ≤ n ^ 2 * ds C.x C.c
  refine le_trans ?_ (mul_le_mul_of_nonneg_right h (ds0 _ _))
  --> ⊢ dt a C.c C.x ^ 2 ≤ (a 0 ^ 2 + a 1 ^ 2 + a 2 ^ 2) * ds C.x C.c
  have := sum_mul_sq_le_sq_mul_sq univ (fun k : Fin 3 => a k) (fun k => C.x k-C.c k)
  --> this : (∑ i, a ↑i * (C.x i - C.c i)) ^ 2 ≤ (∑ i, a ↑i ^ 2) * ∑ i, (C.x i - C.c i) ^ 2
  simp only [Fin.sum_univ_three] at this; /-> this : (a ↑0 * (C.x 0 - C.c 0) + a ↑1 * (C.x 1 - C.c 1) + a ↑2 * (C.x 2 - C.c 2)) ^ 2 ≤ (a ↑0 ^ 2 + a ↑1 ^ 2 + a ↑2 ^ 2) * ((C.x 0 - C.c 0) ^ 2 + (C.x 1 - C.c 1) ^ 2 + (C.x 2 - C.c 2) ^ 2) -/ exact this
lemma Cx.cn (C : Cx) (a : ℕ → ℝ) : |dt a C.c C.x| ≤ nm (a 0) (a 1) (a 2)*C.s :=
  C.cs a (nm0 ..) (by rw [nm, Real.sq_sqrt (by positivity)]; /-> ⊢ a 0 ^ 2 + a 1 ^ 2 + a 2 ^ 2 ≤ a 0 ^ 2 + a 1 ^ 2 + a 2 ^ 2 + 1e-12 -/ linarith)
variable {C : Cx} {v w : ℝ} {a b : ℕ → ℝ}
lemma Jet.add (h : Jet C v a) (g : Jet C w b) : Jet C (v+w) fun k => a k+b k := by
  refine ⟨add_nonneg h.1 g.1, ?_⟩
  --> ⊢ |v + w - (fun k => a k + b k) 3 - dt (fun k => a k + b k) C.c C.x| ≤ (fun k => a k + b k) 4 * C.s ^ 2
  have h := abs_le.1 h.2; have g := abs_le.1 g.2
  --> h : -(a 4 * C.s ^ 2) ≤ v - a 3 - dt a C.c C.x ∧ v - a 3 - dt a C.c C.x ≤ a 4 * C.s ^ 2
  --> g : -(b 4 * C.s ^ 2) ≤ w - b 3 - dt b C.c C.x ∧ w - b 3 - dt b C.c C.x ≤ b 4 * C.s ^ 2
  simp only [dt, abs_le] at *; constructor <;> linarith [h.1,h.2,g.1,g.2]
lemma Jet.neg (h : Jet C v a) : Jet C (-v) fun k => if k=4 then a k else -a k := by
  refine ⟨h.1, ?_⟩
  --> ⊢ |-v - (fun k => if k = 4 then a k else -a k) 3 - dt (fun k => if k = 4 then a k else -a k) C.c C.x| ≤ (fun k => if k = 4 then a k else -a k) 4 * C.s ^ 2
  have h := abs_le.1 h.2
  --> h : -(a 4 * C.s ^ 2) ≤ v - a 3 - dt a C.c C.x ∧ v - a 3 - dt a C.c C.x ≤ a 4 * C.s ^ 2
  rw [abs_le]; unfold dt at *; norm_num; /-> h : -(a 4 * C.s ^ 2) ≤ v - a 3 - (a 0 * (C.x 0 - C.c 0) + a 1 * (C.x 1 - C.c 1) + a 2 * (C.x 2 - C.c 2)) ∧ v - a 3 - (a 0 * (C.x 0 - C.c 0) + a 1 * (C.x 1 - C.c 1) + a 2 * (C.x 2 - C.c 2)) ≤ a 4 * C.s ^ 2  ⊢ -(a 0 * (C.x 0 - C.c 0)) ≤ -v + a 3 + a 4 * C.s ^ 2 + a 2 * (C.x 2 - C.c 2) + a 1 * (C.x 1 - C.c 1) ∧ a 3 ≤ v + (a 4 * C.s ^ 2 + (-(a 0 * (C.x 0 - C.c 0)) + -(a 1 * (C.x 1 - C.c 1)) + -(a 2 * (C.x 2 - C.c 2)))) -/ constructor <;> linarith [h.1,h.2]
lemma Jet.sm (h : Jet C v a) (g : 0 ≤ w) : Jet C (w*v) fun k => w*a k := by
  refine ⟨mul_nonneg g h.1, ?_⟩
  --> ⊢ |w * v - (fun k => w * a k) 3 - dt (fun k => w * a k) C.c C.x| ≤ (fun k => w * a k) 4 * C.s ^ 2
  calc _ = |w*(v-a 3-dt a C.c C.x)| := by unfold dt; congr 1; /-> ⊢ w * v - (fun k => w * a k) 3 - ((fun k => w * a k) 0 * (C.x 0 - C.c 0) + (fun k => w * a k) 1 * (C.x 1 - C.c 1) + (fun k => w * a k) 2 * (C.x 2 - C.c 2)) = w * (v - a 3 - (a 0 * (C.x 0 - C.c 0) + a 1 * (C.x 1 - C.c 1) + a 2 * (C.x 2 - C.c 2))) -/ ring
    _ ≤ _ := by rw [abs_mul, abs_of_nonneg g, mul_assoc]; /-> ⊢ w * |v - a 3 - dt a C.c C.x| ≤ w * (a 4 * C.s ^ 2) -/ exact mul_le_mul_of_nonneg_left h.2 g
lemma Jet.con (C v) : Jet C v (sel 0 0 0 v 0) := by simp [Jet, sel, dt]
lemma Jet.sum {ι} {s : Finset ι} {v : ι → ℝ} {a : ι → ℕ → ℝ} (h : ∀ i ∈ s, Jet C (v i) (a i)) : Jet C (∑ i ∈ s, v i) fun k => ∑ i ∈ s, a i k := by
  induction s using Finset.cons_induction with
  --> h : ∀ i ∈ ∅, Jet C (v i) (a i)  ⊢ Jet C (∑ i ∈ ∅, v i) fun k => ∑ i ∈ ∅, a i k
  | empty => simp [Jet, dt]
  --> i : ι;  hi : i ∉ s;  ih : (∀ i ∈ s, Jet C (v i) (a i)) → Jet C (∑ i ∈ s, v i) fun k => ∑ i ∈ s, a i k
  --> h : ∀ i_1 ∈ cons i s hi, Jet C (v i_1) (a i_1)
  --> ⊢ Jet C (∑ i ∈ cons i s hi, v i) fun k => ∑ i ∈ cons i s hi, a i k
  | cons i s hi ih => simp only [sum_cons]; /-> ⊢ Jet C (v i + ∑ i ∈ s, v i) fun k => a i k + ∑ i ∈ s, a i k -/ exact (h i (by simp)).add (ih fun j hj => h j (by simp [hj]))
lemma Jet.dev (h : Jet C v a) : |v-a 3| ≤ nm (a 0) (a 1) (a 2)*C.s+a 4*C.s^2 := by
  linarith [h.2, C.cn a, abs_sub_abs_le_abs_sub (v-a 3) (dt a C.c C.x)]
lemma Jet.mul (h : Jet C v a) (g : Jet C w b) : Jet C (v*w) (jm (a 0) (a 1) (a 2) (a 3) (a 4) (b 0) (b 1) (b 2) (b 3) (b 4) C.r) := by
  have s0 := C.s0; have sr := C.sr; have r0 := s0.trans sr
  --> s0 : 0 ≤ C.s;  sr : C.s ≤ C.r;  r0 : 0 ≤ C.r
  have na := nm0 (a 0) (a 1) (a 2); have nb := nm0 (b 0) (b 1) (b 2)
  --> na : 0 ≤ nm (a 0) (a 1) (a 2);  nb : 0 ≤ nm (b 0) (b 1) (b 2)
  have ca := C.cn a; have cb := C.cn b; have d := g.dev
  --> ca : |dt a C.c C.x| ≤ nm (a 0) (a 1) (a 2) * C.s;  cb : |dt b C.c C.x| ≤ nm (b 0) (b 1) (b 2) * C.s
  --> d : |w - b 3| ≤ nm (b 0) (b 1) (b 2) * C.s + b 4 * C.s ^ 2
  obtain ⟨h0,h⟩ := h; obtain ⟨g0,g⟩ := g
  --> h0 : 0 ≤ a 4;  h : |v - a 3 - dt a C.c C.x| ≤ a 4 * C.s ^ 2;  g0 : 0 ≤ b 4
  --> g : |w - b 3 - dt b C.c C.x| ≤ b 4 * C.s ^ 2
  have e1 : |w| ≤ |b 3|+nm (b 0) (b 1) (b 2)*C.r+b 4*C.r^2 := by
    grw [sr] at d; /-> d : |w - b 3| ≤ nm (b 0) (b 1) (b 2) * C.r + b 4 * C.r ^ 2 -/ linarith [abs_sub_abs_le_abs_sub w (b 3)]
  have e2 : |a 3+dt a C.c C.x| ≤ |a 3|+nm (a 0) (a 1) (a 2)*C.r := by grw [abs_add_le, ca, sr]
  refine ⟨by norm_num [jm]; positivity, ?_⟩
  --> ⊢ |v * w - jm (a 0) (a 1) (a 2) (a 3) (a 4) (b 0) (b 1) (b 2) (b 3) (b 4) C.r 3 - dt … C.c C.x| ≤ jm (a 0) (a 1) (a 2) (a 3) (a 4) (b 0) (b 1) (b 2) (b 3) (b 4) C.r 4 * C.s ^ 2
  calc _ = |dt a C.c C.x*dt b C.c C.x+(v-a 3-dt a C.c C.x)*w+(w-b 3-dt b C.c C.x)*(a 3+dt a C.c C.x)| := by congr 1; norm_num [dt,jm]; ring
    _ ≤ _ := by
      refine (abs_add_three _ _ _).trans ?_
      --> ⊢ |dt a C.c C.x * dt b C.c C.x| + |(v - a 3 - dt a C.c C.x) * w| + |…| ≤ …
      simp only [abs_mul]; grw [ca,cb,h,g,e1,e2]; apply le_of_eq; norm_num [jm]; /-> ⊢ nm (a 0) (a 1) (a 2) * C.s * (nm (b 0) (b 1) (b 2) * C.s) + a 4 * C.s ^ 2 * (|b 3| + nm (b 0) (b 1) (b 2) * C.r + b 4 * C.r ^ 2) + b 4 * C.s ^ 2 * (|a 3| + nm (a 0) (a 1) (a 2) * C.r) = (nm (a 0) (a 1) (a 2) * nm (b 0) (b 1) (b 2) + a 4 * (|b 3| + nm (b 0) (b 1) (b 2) * C.r + b 4 * C.r ^ 2) + b 4 * (|a 3| + nm (a 0) (a 1) (a 2) * C.r)) * C.s ^ 2 -/ ring
lemma Jet.inv (h : Jet C v a) {l : ℝ} (l0 : 0 < l) (lv : l ≤ v) (a0 : 0 < a 3) : Jet C (1/v) (ji (a 0) (a 1) (a 2) (a 3) (a 4) l C.r) := by
  have v0 := l0.trans_le lv; have h0 := h.1
  --> v0 : 0 < v;  h0 : 0 ≤ a 4
  have d : |v-a 3| ≤ (nm (a 0) (a 1) (a 2)+a 4*C.r)*C.s := by nlinarith [h.dev, mul_le_mul_of_nonneg_left C.sr (mul_nonneg h0 C.s0)]
  refine ⟨by norm_num [ji,sel]; positivity, ?_⟩
  --> ⊢ |1 / v - ji (a 0) (a 1) (a 2) (a 3) (a 4) l C.r 3 - dt … C.c C.x| ≤ ji (a 0) (a 1) (a 2) (a 3) (a 4) l C.r 4 * C.s ^ 2
  calc _ = |((v-a 3)^2/v-(v-a 3-dt a C.c C.x))/a 3^2| := by congr 1; norm_num [dt,ji,sel]; field_simp; /-> ⊢ a 3 * (a 3 - v) - v * (-(a 0 * (C.x 0 - C.c 0)) + -(a 1 * (C.x 1 - C.c 1)) + -(a 2 * (C.x 2 - C.c 2))) = (v - a 3) ^ 2 - v * (v - a 3 - (a 0 * (C.x 0 - C.c 0) + a 1 * (C.x 1 - C.c 1) + a 2 * (C.x 2 - C.c 2))) -/ ring
    _ ≤ (((nm (a 0) (a 1) (a 2)+a 4*C.r)*C.s)^2/l+a 4*C.s^2)/a 3^2 := by
      rw [abs_div, abs_sq]; gcongr; refine (abs_sub _ _).trans (add_le_add ?_ h.2)
      --> ⊢ |(v - a 3) ^ 2 / v| ≤ ((nm (a 0) (a 1) (a 2) + a 4 * C.r) * C.s) ^ 2 / l
      rw [abs_div, abs_pow, abs_of_pos v0]; /-> ⊢ |v - a 3| ^ 2 / v ≤ ((nm (a 0) (a 1) (a 2) + a 4 * C.r) * C.s) ^ 2 / l -/ gcongr
    _ = _ := by norm_num [ji,sel]; /-> ⊢ … = (a 4 + (nm (a 0) (a 1) (a 2) + a 4 * C.r) ^ 2 / l) / a 3 ^ 2 * C.s ^ 2 -/ ring
lemma Cx.lip (C : Cx) (a e) : |rr a e C.x-rr a e C.c| ≤ C.s := abs_le_of_sq_le_sq (C.s2 ▸ (rtri ..).1) C.s0
lemma Cx.dot (C : Cx) (a e) : (C.c 0-nr a 0)*(C.x 0-C.c 0)+(C.c 1-nr a 1)*(C.x 1-C.c 1)+(C.c 2-nr a 2)*(C.x 2-C.c 2) = (rr a e C.x^2-rr a e C.c^2-C.s^2)/2 := by
  rw [rr2,rr2,C.s2,ds]; /-> ⊢ … = ((C.x 0 - nr a 0) ^ 2 + (C.x 1 - nr a 1) ^ 2 + (C.x 2 - nr a 2) ^ 2 + e ^ 2 - ((C.c 0 - nr a 0) ^ 2 + (C.c 1 - nr a 1) ^ 2 + (C.c 2 - nr a 2) ^ 2 + e ^ 2) - ((C.x 0 - C.c 0) ^ 2 + (C.x 1 - C.c 1) ^ 2 + (C.x 2 - C.c 2) ^ 2)) / 2 -/ ring
lemma Jet.rad (C : Cx) (a e) (h : C.r < rr a e C.c) : Jet C (1/rr a e C.x) (jr a (rr a e C.c) (C.c 0) (C.c 1) (C.c 2) C.r) := by
  have l := (abs_le.1 (C.lip a e)).1; have d := C.dot a e; have t := (rtri a e C.x C.c).1
  --> l : -C.s ≤ rr a e C.x - rr a e C.c
  --> d : (C.c 0 - nr a 0) * (C.x 0 - C.c 0) + (C.c 1 - nr a 1) * (C.x 1 - C.c 1) + (C.c 2 - nr a 2) * (C.x 2 - C.c 2) = (rr a e C.x ^ 2 - rr a e C.c ^ 2 - C.s ^ 2) / 2
  --> t : (rr a e C.x - rr a e C.c) ^ 2 ≤ ds C.x C.c
  rw [← C.s2] at t
  --> t : (rr a e C.x - rr a e C.c) ^ 2 ≤ C.s ^ 2
  generalize rr a e C.x = q at *; generalize rr a e C.c = p at *
  --> q p : ℝ;  h : C.r < p;  l : -C.s ≤ q - p;  d : … = (q ^ 2 - p ^ 2 - C.s ^ 2) / 2
  --> t : (q - p) ^ 2 ≤ C.s ^ 2  ⊢ Jet C (1 / q) (jr a p (C.c 0) (C.c 1) (C.c 2) C.r)
  have s0 := C.s0; have sr := C.sr
  --> s0 : 0 ≤ C.s;  sr : C.s ≤ C.r
  have p0 : 0 < p := by linarith
  have q0 : 0 < q := by linarith
  have p1 := sub_pos.2 h
  --> p1 : 0 < p - C.r
  refine ⟨show 0 ≤ 1/(p^2*(p-C.r)) by positivity, ?_⟩
  --> ⊢ |1 / q - jr a p (C.c 0) (C.c 1) (C.c 2) C.r 3 - dt … C.c C.x| ≤ jr a p (C.c 0) (C.c 1) (C.c 2) C.r 4 * C.s ^ 2
  have E : dt (jr a p (C.c 0) (C.c 1) (C.c 2) C.r) C.c C.x = -((q^2-p^2-C.s^2)/2)/p^3 := by rw [← d]; norm_num [dt,jr]; /-> ⊢ (nr a 0 - C.c 0) / p ^ 3 * (C.x 0 - C.c 0) + (nr a 1 - C.c 1) / p ^ 3 * (C.x 1 - C.c 1) + (nr a 2 - C.c 2) / p ^ 3 * (C.x 2 - C.c 2) = (-((C.c 2 - nr a 2) * (C.x 2 - C.c 2)) + (-((C.c 1 - nr a 1) * (C.x 1 - C.c 1)) + -((C.c 0 - nr a 0) * (C.x 0 - C.c 0)))) / p ^ 3 -/ ring
  calc _ = |(q-p)^2/(p^2*q)-(C.s^2-(q-p)^2)/(p^2*(2*p))| := by rw [E]; congr 1; norm_num [jr]; field_simp; /-> ⊢ p ^ 2 * (p - q) * 2 - -(q * (q ^ 2 - p ^ 2 - C.s ^ 2)) = p * 2 * (q - p) ^ 2 - q * (C.s ^ 2 - (q - p) ^ 2) -/ ring
    _ ≤ C.s^2/(p^2*(p-C.r)) := by
      have := sub_nonneg.2 t
      --> this : 0 ≤ C.s ^ 2 - (q - p) ^ 2
      apply abs_sub_le_of_nonneg_of_le (by positivity) _ (by positivity) _ <;> gcongr ?_/(_*?_) <;> linarith [sq_nonneg (q-p)]
    _ = _ := (one_div_mul_eq_div _ _).symm
lemma tlow {D D' v s L p z i : ℝ} (s0 : 0 ≤ s) (p0 : 0 < p) (D0 : 0 ≤ D') (e : D' = D+2*v+s^2) (h1 : |D'-D| ≤ 2*s*L) (h2 : D' ≤ L^2)
    (hz : |z| ≤ s*p) (h6 : s*p ≤ 1/6) (i0 : 0 ≤ i) (hi : i*(1+z) ≤ p) : D'*i^2 ≤ p^2*(D+2*v-2*z*D+s^2*(1+2*L*p)^2) := by
  have z6 := abs_le.1 (hz.trans h6)
  --> z6 : -(1 / 6) ≤ z ∧ z ≤ 1 / 6
  have z1 : 0 < 1+z := by linarith [z6.1]
  have k : 1 ≤ (1+z)^2*(1-2*z+4*z^2) := by nlinarith [mul_nonneg (sq_nonneg z) (show 0 ≤ 1+6*z by linarith [z6.1]), sq_nonneg (z^2)]
  have k0 : 0 ≤ 1-2*z+4*z^2 := by nlinarith [z6.2]
  have k2 : i^2 ≤ p^2*(1-2*z+4*z^2) := calc
    _ ≤ (i*(1+z))^2*(1-2*z+4*z^2) := by linarith [mul_le_mul_of_nonneg_left k (sq_nonneg i)]
    _ ≤ _ := by gcongr
  have k3 : |z*(D'-D)| ≤ s*p*(2*s*L) := by rw [abs_mul]; /-> ⊢ |z| * |D' - D| ≤ s * p * (2 * s * L) -/ gcongr
  have k4 : z^2*D' ≤ (s*p)^2*L^2 := by rw [← sq_abs z]; /-> ⊢ |z| ^ 2 * D' ≤ (s * p) ^ 2 * L ^ 2 -/ gcongr
  grw [k2]; rw [mul_left_comm]; gcongr _*?_
  --> ⊢ D' * (1 - 2 * z + 4 * z ^ 2) ≤ D + 2 * v - 2 * z * D + s ^ 2 * (1 + 2 * L * p) ^ 2
  linarith [(abs_le.1 k3).1]
lemma ptan {x y : ℝ} (hx : 0 ≤ x) (hy : 0 ≤ y) (n : ℕ) : y^n+n*y^(n-1)*(x-y) ≤ x^n := by
  simpa using pow_add_mul_le_add_pow (a:=y) (b:=x-y) hy (by linarith) n
lemma Klow (C : Cx) (a : ℕ) (y : X) (h : 6*C.r < Ro a C.c) :
    let p := 1/(Ro a C.c+Ro a y)
    p^2*(2*(∑ k : Fin 3, (y k-C.c k+(C.c k-nr a k)/Ro a C.c*ds C.c y*p)*(C.x k-C.c k)) - C.s^2*(1+2*(√(ds C.c y)+C.r)*p)^2) ≤ Kt a C.x y-Kt a C.c y := by
  intro p
  --> p : ℝ
  --> ⊢ p ^ 2 * (2 * ∑ k, (y k - C.c k + (C.c k - nr a ↑k) / Ro a C.c * ds C.c y * p) * (C.x k - C.c k) - C.s ^ 2 * (1 + 2 * (√(ds C.c y) + C.r) * p) ^ 2) ≤ Kt a C.x y - Kt a C.c y
  have c0 := Ro0 a C.c; have x0 := Ro0 a C.x; have y0 := Ro0 a y; have s0 := C.s0; have sr := C.sr
  --> c0 : 0 < Ro a C.c;  x0 : 0 < Ro a C.x;  y0 : 0 < Ro a y;  s0 : 0 ≤ C.s;  sr : C.s ≤ C.r
  have p0 : 0 < p := by positivity
  have q0 := Real.sqrt_nonneg (ds C.c y); have q2 := Real.sq_sqrt (ds0 C.c y)
  --> q0 : 0 ≤ √(ds C.c y);  q2 : √(ds C.c y) ^ 2 = ds C.c y
  have hv := abs_le.1 (C.cs (sel (C.c 0-y 0) (C.c 1-y 1) (C.c 2-y 2) 0 0) q0 q2.ge)
  --> hv : -(√(ds C.c y) * C.s) ≤ dt (sel (C.c 0 - y 0) (C.c 1 - y 1) (C.c 2 - y 2) 0 0) C.c C.x ∧ dt (sel (C.c 0 - y 0) (C.c 1 - y 1) (C.c 2 - y 2) 0 0) C.c C.x ≤ √(ds C.c y) * C.s
  have hn := C.cs (sel (C.c 0-nr a 0) (C.c 1-nr a 1) (C.c 2-nr a 2) 0 0) c0.le (by rw [Ro,rr2]; /-> ⊢ sel (C.c 0 - nr a 0) (C.c 1 - nr a 1) (C.c 2 - nr a 2) 0 0 0 ^ 2 + sel (C.c 0 - nr a 0) (C.c 1 - nr a 1) (C.c 2 - nr a 2) 0 0 1 ^ 2 + sel (C.c 0 - nr a 0) (C.c 1 - nr a 1) (C.c 2 - nr a 2) 0 0 2 ^ 2 ≤ (C.c 0 - nr a 0) ^ 2 + (C.c 1 - nr a 1) ^ 2 + (C.c 2 - nr a 2) ^ 2 + we a ^ 2 -/ exact le_add_of_nonneg_right (sq_nonneg _))
  --> hn : |dt (sel (C.c 0 - nr a 0) (C.c 1 - nr a 1) (C.c 2 - nr a 2) 0 0) C.c C.x| ≤ Ro a C.c * C.s
  set v := dt (sel (C.c 0-y 0) (C.c 1-y 1) (C.c 2-y 2) 0 0) C.c C.x with ev
  set n := dt (sel (C.c 0-nr a 0) (C.c 1-nr a 1) (C.c 2-nr a 2) 0 0) C.c C.x with en
  have e : ds C.x y = ds C.c y+2*v+C.s^2 := by rw [C.s2,ev]; norm_num [ds,dt,sel]; /-> ⊢ (C.x 0 - y 0) ^ 2 + (C.x 1 - y 1) ^ 2 + (C.x 2 - y 2) ^ 2 = (C.c 0 - y 0) ^ 2 + (C.c 1 - y 1) ^ 2 + (C.c 2 - y 2) ^ 2 + 2 * ((C.c 0 - y 0) * (C.x 0 - C.c 0) + (C.c 1 - y 1) * (C.x 1 - C.c 1) + (C.c 2 - y 2) * (C.x 2 - C.c 2)) + ((C.x 0 - C.c 0) ^ 2 + (C.x 1 - C.c 1) ^ 2 + (C.x 2 - C.c 2) ^ 2) -/ ring
  have nn : n/Ro a C.c ≤ Ro a C.x-Ro a C.c := by
    have d : n = _ := C.dot a (we a)
    --> d : n = (rr a (we a) C.x ^ 2 - rr a (we a) C.c ^ 2 - C.s ^ 2) / 2
    rw [div_le_iff₀ c0]; unfold Ro; /-> ⊢ n ≤ (rr a (we a) C.x - rr a (we a) C.c) * rr a (we a) C.c -/ linarith [(rtri a (we a) C.x C.c).1, C.s2]
  have := tlow (L:=√(ds C.c y)+C.r) (z:=n/Ro a C.c*p) (i:=1/(Ro a C.x+Ro a y)) s0 p0 (ds0 _ _) e
    (abs_le.2 ⟨by nlinarith [hv.1], by nlinarith [hv.2]⟩) (by grw [← sr]; /-> ⊢ ds C.x y ≤ (√(ds C.c y) + C.s) ^ 2 -/ linarith [hv.2])
    (by rw [abs_mul,abs_div,abs_of_pos c0,abs_of_pos p0]; gcongr; /-> ⊢ |n| / Ro a C.c ≤ C.s -/ rwa [div_le_iff₀' c0])
    (by rw [mul_one_div, div_le_iff₀ (by positivity)]; linarith) (by positivity)
    (by generalize n/Ro a C.c = m at nn; simp only [p]; field_simp; /-> m : ℝ;  nn : m ≤ Ro a C.x - Ro a C.c  ⊢ Ro a C.c + Ro a y + m ≤ Ro a C.x + Ro a y -/ linarith)
  --> this : ds C.x y * (1 / (Ro a C.x + Ro a y)) ^ 2 ≤ p ^ 2 * (ds C.c y + 2 * v - 2 * (n / Ro a C.c * p) * ds C.c y + C.s ^ 2 * (1 + 2 * (√(ds C.c y) + C.r) * p) ^ 2)
  norm_num [ev,en,dt,sel] at this
  --> this : ds C.x y * ((Ro a C.x + Ro a y) ^ 2)⁻¹ ≤ p ^ 2 * (ds C.c y + 2 * ((C.c 0 - y 0) * (C.x 0 - C.c 0) + (C.c 1 - y 1) * (C.x 1 - C.c 1) + (C.c 2 - y 2) * (C.x 2 - C.c 2)) - 2 * (((C.c 0 - nr a 0) * (C.x 0 - C.c 0) + (C.c 1 - nr a 1) * (C.x 1 - C.c 1) + (C.c 2 - nr a 2) * (C.x 2 - C.c 2)) / Ro a C.c * p) * ds C.c y + …)
  unfold Kt; rw [Fin.sum_univ_three, one_div_pow (Ro a C.x+_), one_div]
  --> ⊢ p ^ 2 * (2 * ((y 0 - C.c 0 + (C.c 0 - nr a ↑0) / Ro a C.c * ds C.c y * p) * (C.x 0 - C.c 0) + (y 1 - C.c 1 + (C.c 1 - nr a ↑1) / Ro a C.c * ds C.c y * p) * (C.x 1 - C.c 1) + (y 2 - C.c 2 + (C.c 2 - nr a ↑2) / Ro a C.c * ds C.c y * p) * (C.x 2 - C.c 2)) - …) ≤ 1 - ds C.x y * ((Ro a C.x + Ro a y) ^ 2)⁻¹ - (1 - ds C.c y * (1 / (Ro a C.c + Ro a y)) ^ 2)
  change _ ≤ _-(1-_*p^2)
  --> ⊢ … ≤ … - (1 - ds C.c y * p ^ 2)
  simp only [Fin.val_zero,Fin.val_one,Fin.val_two]
  --> ⊢ p ^ 2 * (2 * ((y 0 - C.c 0 + (C.c 0 - nr a 0) / Ro a C.c * ds C.c y * p) * (C.x 0 - C.c 0) + (y 1 - C.c 1 + (C.c 1 - nr a 1) / Ro a C.c * ds C.c y * p) * (C.x 1 - C.c 1) + (y 2 - C.c 2 + (C.c 2 - nr a 2) / Ro a C.c * ds C.c y * p) * (C.x 2 - C.c 2)) - …) ≤ …
  linear_combination this
lemma subj (F : Facts) (c h : X) (t lam : ℝ) : subc (c 0) (c 1) (c 2) (h 0) (h 1) (h 2) t lam = 1000000000000 ∨
    ∃ a : ℕ → ℝ, subc (c 0) (c 1) (c 2) (h 0) (h 1) (h 2) t lam = Numerics.fin (a 0) (a 1) (a 2) (a 3) (a 4) (h 0) (h 1) (h 2) t lam ∧
      ∀ x, √(ds x c) ≤ nm (h 0) (h 1) (h 2) → 0 ≤ a 4 ∧ QQ x ≤ a 3+dt a c x+a 4*ds x c := by
  generalize E : subc (c 0) (c 1) (c 2) (h 0) (h 1) (h 2) t lam = S
  --> S : ℝ;  E : subc (c 0) (c 1) (c 2) (h 0) (h 1) (h 2) t lam = S  ⊢ S = 1000000000000 ∨ ∃ a, S = … ∧ …
  delta subc at E
  extract_lets r xx ro iv ju jw i2 i3 jx gu gl rn jv ps pd pz pp pa pb ph th jp jn jb jq at E
  --> r : ℝ;  xx ro : ℕ → ℝ;  iv : ℕ → ℕ → ℝ;  ju jw : ℕ → ℝ;  i2 i3 : ℕ → ℕ → ℝ;  jx : ℕ → ℕ → ℕ → ℝ
  --> gu gl : ℕ → ℕ → ℝ;  rn : ℕ → ℝ;  jv : ℕ → ℕ → ℝ;  ps pd pz pp : ℕ → ℕ → ℕ → ℝ;  pa pb : ℕ → ℕ → ℝ
  --> ph : ℕ → ℕ → ℕ → ℝ;  th jp : ℕ → ℕ → ℝ;  jn jb jq : ℕ → ℝ
  --> E : (if 6 * r < ro 0 ∧ 6 * r < ro 1 ∧ 6 * r < ro 2 then fin (jq 0) (jq 1) (jq 2) (jq 3) (jq 4) (h 0) (h 1) (h 2) t lam else 1000000000000) = S
  split_ifs at E with h6
  swap; /-> h6 : ¬(6 * r < ro 0 ∧ 6 * r < ro 1 ∧ 6 * r < ro 2);  E : 1000000000000 = S -/ exact .inl E.symm
  --> h6 : 6 * r < ro 0 ∧ 6 * r < ro 1 ∧ 6 * r < ro 2
  --> E : fin (jq 0) (jq 1) (jq 2) (jq 3) (jq 4) (h 0) (h 1) (h 2) t lam = S
  refine .inr ⟨jq, E.symm, fun x hx => ?_⟩
  --> x : X;  hx : √(ds x c) ≤ nm (h 0) (h 1) (h 2)  ⊢ 0 ≤ jq 4 ∧ QQ x ≤ jq 3 + dt jq c x + jq 4 * ds x c
  let C : Cx := ⟨c,x,_,r,Real.sqrt_nonneg _,hx,Real.sq_sqrt (ds0 _ _)⟩
  have r0 : 0 ≤ r := nm0 ..
  have s2 : C.s^2 = ds x c := C.s2
  have H6 : ∀ a ∈ range 3, 6*r < ro a := by
    intro a ha; have := mem_range.1 ha; interval_cases a; /-> a : ℕ;  ha : 0 ∈ range 3;  this : 0 < 3  ⊢ 6 * r < ro 0 -/ exacts [h6.1,h6.2.1,h6.2.2]
  have Jiv a (ha : a ∈ range 3) : Jet C (1/Ro a x) (iv a) := Jet.rad C a (we a) (show r < ro a by linarith [H6 a ha])
  have Ju : Jet C (UU x) ju := (Jet.sum fun a ha => (Jiv a ha).sm (wc0 a).le).add (Jet.con C _)
  have u3 : ju 3 = UU c := rfl
  have Jw : Jet C (1/UU x) jw := by
    refine Ju.inv (sum_pos (fun a ha => div_pos (wc0 a) (by linarith [H6 a ha])) (by simp)) (le_add_of_le_of_nonneg (sum_le_sum fun a ha => ?_) (by norm_num)) (u3 ▸ UU0 c)
    --> a : ℕ;  ha : a ∈ range 3  ⊢ wc a / (ro a + r) ≤ wc a * (1 / Ro a x)
    rw [mul_one_div]
    --> ⊢ wc a / (ro a + r) ≤ wc a / Ro a x
    have : Ro a x-ro a ≤ r := (abs_le.1 (C.lip a (we a))).2.trans C.sr
    exact div_le_div_of_nonneg_left (wc0 a).le (Ro0 _ _) (by linarith)
  have J2 a ha : Jet C _ (i2 a) := (Jiv a ha).mul (Jiv a ha)
  --> J2 : ∀ a ∈ range 3, Jet C (1 / Ro a x * (1 / Ro a x)) (i2 a)
  have J3 a ha : Jet C _ (i3 a) := (J2 a ha).mul (Jiv a ha)
  --> J3 : ∀ a ∈ range 3, Jet C (1 / Ro a x * (1 / Ro a x) * (1 / Ro a x)) (i3 a)
  have Jx a (d : Fin 3) : Jet C (x d-nr a d) (jx a d) := by fin_cases d <;> simp [Jet,jx,xx,sel,dt,C]
  have Jg (d : Fin 3) : Jet C (GU d x) (gu d) := Jet.sum fun a ha => ((J3 a ha).mul (Jx a d)).sm (wc0 a).le
  have Jl (d : Fin 3) : Jet C _ (gl d) := (Jg d).mul Jw
  --> Jl : ∀ (d : Fin 3), Jet C (GU d x * (1 / UU x)) (gl ↑d)
  have Jv a : ∃ v, 1/max (rr a 0 x) 0.00005 ≤ v ∧ Jet C v (jv a) := by
    by_cases g : 2*r < rn a <;> simp only [jv,g,if_true,if_false]
    --> g : 2 * r < rn a
    --> ⊢ ∃ v, 1 / max (rr a 0 x) 5e-5 ≤ v ∧ Jet C v fun k => jr a (rn a) (c 0) (c 1) (c 2) r k
    · have : -r ≤ rr a 0 x-rn a := (abs_le.1 ((C.lip a 0).trans C.sr)).1
      exact ⟨1/rr a 0 x, one_div_le_one_div_of_le (by linarith) (le_max_left _ _), Jet.rad C a 0 (show r < rn a by linarith)⟩
    --> g : ¬2 * r < rn a  ⊢ ∃ v, 1 / max (rr a 0 x) 5e-5 ≤ v ∧ Jet C v fun k => sel 0 0 0 20000 0 k
    · exact ⟨_, (one_div_le_one_div_of_le (by norm_num) (le_max_right _ _)).trans (by norm_num), Jet.con C _⟩
  choose V hV Jv using Jv
  --> V : ℕ → ℝ;  hV : ∀ (a : ℕ), 1 / max (rr a 0 x) 5e-5 ≤ V a;  Jv : ∀ (a : ℕ), Jet C (V a) (jv a)
  let P a j := ph a j 3+dt (ph a j) c x-ph a j 4*C.s^2
  have JP a (ha : a ∈ range 3) j (hj : j ∈ range 9) : P a j ≤ Phi a j x ∧ Jet C (P a j) (ph a j) := by
    have o m hm := (F.2.2.2.1 a (mem_range.1 ha) j (mem_range.1 hj) m hm).1
    --> o : ∀ m < pn a j, 0 ≤ om a j m
    have e1 m (hm : m < pn a j) : ps a j m = 1/(Ro a c+Ro a (YY a j m)) := if_pos hm
    have e2 m (hm : m < pn a j) : pd a j m = ds c (YY a j m) := if_pos hm
    have e3 m (hm : m < pn a j) : 1-pz a j m = Kt a c (YY a j m) := by simp only [pz,if_pos hm,e1 m hm,e2 m hm,Kt]
    constructor
    --> ⊢ P a j ≤ Phi a j x
    · simp only [P,dt,ph,Nat.reduceLT,Nat.reduceEqDiff,if_true,if_false,pa,pb,mul_sum,sum_mul,← sum_sub_distrib,← sum_add_distrib]
      refine sum_le_sum fun m hm => ?_
      --> m : ℕ;  hm : m ∈ range (pn a j)  ⊢ (long)
      rw [mem_range] at hm
      --> hm : m < pn a j  ⊢ (long)
      have k0 := Kt0 a c (YY a j m)
      --> k0 : 0 ≤ Kt a c (YY a j m)  ⊢ (long)
      have k := mul_le_mul_of_nonneg_left (Klow C a (YY a j m) (H6 a ha)) (show 0 ≤ nj j*Kt a c (YY a j m)^(nj j-1) by positivity)
      --> k : ↑(nj j) * Kt a c (YY a j m) ^ (nj j - 1) * ((1 / (Ro a C.c + Ro a (YY a j m))) ^ 2 * (2 * ∑ k, (YY a j m k - C.c k + (C.c k - nr a ↑k) / Ro a C.c * ds C.c (YY a j m) * (1 / (Ro a C.c + Ro a (YY a j m)))) * (C.x k - C.c k) - C.s ^ 2 * (1 + 2 * (√(ds C.c (YY a j m)) + C.r) * (1 / (Ro a C.c + Ro a (YY a j m)))) ^ 2)) ≤ ↑(nj j) * Kt a c (YY a j m) ^ (nj j - 1) * (Kt a C.x (YY a j m) - Kt a C.c (YY a j m))
      --> ⊢ (long)
      refine le_of_eq_of_le ?_ (mul_le_mul_of_nonneg_left ((add_le_add le_rfl k).trans (ptan (Kt0 a x _) k0 (nj j))) (o m hm))
      simp only [pp,if_pos hm,e1 m hm,e2 m hm,e3 m hm,Fin.sum_univ_three,show ro a = Ro a c from rfl,show xx 0 = c 0 from rfl,show xx 1 = c 1 from rfl,show xx 2 = c 2 from rfl,C,YY,Fin.val_zero,Fin.val_one,Fin.val_two]
      generalize 1/(Ro a c+Ro a (YY a j m)) = p
      --> p : ℝ  ⊢ (long)
      ring
    --> ⊢ Jet C (P a j) (ph a j)
    · have p4 : 0 ≤ ph a j 4 := by
        refine mul_nonneg (Nat.cast_nonneg (nj j)) (sum_nonneg fun m hm => ?_)
        --> m : ℕ;  hm : m ∈ range (pn a j)  ⊢ 0 ≤ pp a j m * (1 + 2 * (√(pd a j m) + r) * ps a j m) ^ 2
        rw [mem_range] at hm
        --> hm : m < pn a j
        have k0 := Kt0 a c (YY a j m); have := o m hm
        --> k0 : 0 ≤ Kt a c (YY a j m);  this : 0 ≤ om a j m
        simp only [pp,if_pos hm,e3 m hm]; /-> ⊢ 0 ≤ om a j m * Kt a c (YY a j m) ^ (nj j - 1) * ps a j m ^ 2 * (1 + 2 * (√(pd a j m) + r) * ps a j m) ^ 2 -/ positivity
      have := mul_nonneg p4 (sq_nonneg C.s)
      --> this : 0 ≤ ph a j 4 * C.s ^ 2
      refine ⟨p4, ?_⟩
      --> ⊢ |P a j - ph a j 3 - dt (ph a j) C.c C.x| ≤ ph a j 4 * C.s ^ 2
      change |_-_-dt _ c x| ≤ _
      --> ⊢ |P a j - ph a j 3 - dt (ph a j) c x| ≤ ph a j 4 * C.s ^ 2
      simp only [P, abs_le]; /-> ⊢ -(ph a j 4 * C.s ^ 2) ≤ ph a j 3 + dt (ph a j) c x - ph a j 4 * C.s ^ 2 - ph a j 3 - dt (ph a j) c x ∧ ph a j 3 + dt (ph a j) c x - ph a j 4 * C.s ^ 2 - ph a j 3 - dt (ph a j) c x ≤ ph a j 4 * C.s ^ 2 -/ constructor <;> linarith
  have t01 a j : 0 ≤ th a j ∧ th a j ≤ 1 := ⟨le_max_left _ _, max_le zero_le_one (min_le_left _ _)⟩
  have c0 j (hj : j ∈ range 9) := F.2.1 j (mem_range.1 hj)
  --> c0 : ∀ j ∈ range 9, 0 ≤ cj j
  have Jp a ha : Jet C _ (jp a) := Jet.sum fun j hj => (JP a ha j hj).2.sm (mul_nonneg (c0 j hj) (t01 a j).1)
  --> Jp : ∀ a ∈ range 3, Jet C (∑ i ∈ range 9, cj i * th a i * P a i) (jp a)
  have Jn : Jet C _ jn := Jet.sum fun a ha => ((Jiv a ha).mul (Jp a ha)).sm (wc0 a).le
  --> Jn : Jet C (∑ i ∈ range 3, wc i * (1 / Ro i x * ∑ i_1 ∈ range 9, cj i_1 * th i i_1 * P i i_1)) jn
  have Jb : Jet C _ jb := Jet.sum fun a ha => (J2 a ha).sm (w:=wc a*∑ j ∈ range 9, cj j*th a j^2/2) (mul_nonneg (wc0 a).le (sum_nonneg fun j hj => by have := c0 j hj; /-> a : ℕ;  ha : a ∈ range 3;  j : ℕ;  hj : j ∈ range 9;  this : 0 ≤ cj j  ⊢ 0 ≤ cj j * th a j ^ 2 / 2 -/ positivity))
  --> Jb : Jet C (∑ i ∈ range 3, (wc i * ∑ j ∈ range 9, cj j * th i j ^ 2 / 2) * (1 / Ro i x * (1 / Ro i x))) jb
  have JG := Jet.sum (s:=univ) fun d _ => ((Jl d).mul (Jl d)).sm (w:=0.125) (by norm_num)
  --> JG : Jet C (∑ i, 0.125 * (GU i x * (1 / UU x) * (GU i x * (1 / UU x)))) fun k => ∑ i, 0.125 * jm (gl (↑i) 0) (gl (↑i) 1) (gl (↑i) 2) (gl (↑i) 3) (gl (↑i) 4) (gl (↑i) 0) (gl (↑i) 1) (gl (↑i) 2) (gl (↑i) 3) (gl (↑i) 4) C.r k
  have Jq := ((((((Jet.sum (s:=range 5) fun a _ => (Jv a).sm (nz0 a).le).add JG).add (Ju.sm F.1.1)).add (Jet.con C (par 2-par 0))).add (Jb.mul Jw)).add Jn.neg)
  replace Jq : Jet C _ jq := Jq
  --> Jq : Jet C (∑ i ∈ range 5, nz i * V i + ∑ i, 0.125 * (GU i x * (1 / UU x) * (GU i x * (1 / UU x))) + par 1 * UU x + (par 2 - par 0) + (∑ i ∈ range 3, (wc i * ∑ j ∈ range 9, cj j * th i j ^ 2 / 2) * (1 / Ro i x * (1 / Ro i x))) * (1 / UU x) + -∑ i ∈ range 3, wc i * (1 / Ro i x * ∑ i_1 ∈ range 9, cj i_1 * th i i_1 * P i i_1)) jq
  refine ⟨Jq.1, ?_⟩
  --> ⊢ QQ x ≤ jq 3 + dt jq c x + jq 4 * ds x c
  have k : _-_-dt jq c x ≤ _ := (abs_le.1 Jq.2).2
  --> k : ∑ i ∈ range 5, nz i * V i + ∑ i, 0.125 * (GU i x * (1 / UU x) * (GU i x * (1 / UU x))) + par 1 * UU x + (par 2 - par 0) + (∑ i ∈ range 3, (wc i * ∑ j ∈ range 9, cj j * th i j ^ 2 / 2) * (1 / Ro i x * (1 / Ro i x))) * (1 / UU x) + -∑ i ∈ range 3, wc i * (1 / Ro i x * ∑ i_1 ∈ range 9, cj i_1 * th i i_1 * P i i_1) - jq 3 - dt jq c x ≤ jq 4 * C.s ^ 2
  have k1 := sum_le_sum (s:=range 5) fun a _ => mul_le_mul_of_nonneg_left (hV a) (nz0 a).le
  --> k1 : ∑ i ∈ range 5, nz i * (1 / max (rr i 0 x) 5e-5) ≤ ∑ i ∈ range 5, nz i * V i
  have k2 := WTle F th x t01
  --> k2 : WT th x ≤ WU x
  have k3 : ∑ a ∈ range 3, wc a*(1/Ro a x*∑ j ∈ range 9, cj j*th a j*P a j) - (∑ a ∈ range 3, (wc a*∑ j ∈ range 9, cj j*th a j^2/2)*(1/Ro a x*(1/Ro a x)))*(1/UU x) ≤ WT th x := by
    simp only [mul_sum,sum_mul,← sum_sub_distrib]
    --> ⊢ ∑ x_1 ∈ range 3, ∑ x_2 ∈ range 9, (wc x_1 * (1 / Ro x_1 x * (cj x_2 * th x_1 x_2 * P x_1 x_2)) - wc x_1 * (cj x_2 * th x_1 x_2 ^ 2 / 2) * (1 / Ro x_1 x * (1 / Ro x_1 x)) * (1 / UU x)) ≤ WT th x
    refine sum_le_sum fun a ha => sum_le_sum fun j hj => ?_
    --> a : ℕ;  ha : a ∈ range 3;  j : ℕ;  hj : j ∈ range 9
    --> ⊢ wc a * (1 / Ro a x * (cj j * th a j * P a j)) - wc a * (cj j * th a j ^ 2 / 2) * (1 / Ro a x * (1 / Ro a x)) * (1 / UU x) ≤ wc a * cj j * (th a j * Phi a j x / Ro a x - th a j ^ 2 / 2 / Ro a x ^ 2 / UU x)
    have := wc0 a; have := Ro0 a x; have := c0 j hj; have := (t01 a j).1
    --> this✝² : 0 < wc a;  this✝¹ : 0 < Ro a x;  this✝ : 0 ≤ cj j;  this : 0 ≤ th a j
    grw [(JP a ha j hj).1]; apply le_of_eq; /-> ⊢ wc a * (1 / Ro a x * (cj j * th a j * Phi a j x)) - … = … -/ ring
  have k4 d : (GU d x/UU x)^2 = GU d x*(1/UU x)*(GU d x*(1/UU x)) := by ring
  rw [s2] at k
  --> k : … ≤ jq 4 * ds x c
  simp only [QQ,k4]
  --> ⊢ ∑ a ∈ range 5, nz a * (1 / max (rr a 0 x) 5e-5) + ∑ x_1, 0.125 * (GU x_1 x * (1 / UU x) * (GU x_1 x * (1 / UU x))) + par 1 * UU x + (par 2 - par 0) - WU x ≤ jq 3 + dt jq c x + jq 4 * ds x c
  linarith only [k,k1,k2,k3]
lemma sub0 (F : Facts) (c h : X) (t lam : ℝ) : 0 ≤ subc (c 0) (c 1) (c 2) (h 0) (h 1) (h 2) t lam := by
  obtain e|⟨a,e,_⟩ := subj F c h t lam <;> rw [e]
  --> e : subc (c 0) (c 1) (c 2) (h 0) (h 1) (h 2) t lam = 1000000000000  ⊢ 0 ≤ 1000000000000
  · norm_num
  --> a : ℕ → ℝ
  --> e : subc (c 0) (c 1) (c 2) (h 0) (h 1) (h 2) t lam = fin (a 0) (a 1) (a 2) (a 3) (a 4) (h 0) (h 1) (h 2) t lam
  --> right✝ : ∀ (x : X), √(ds x c) ≤ nm (h 0) (h 1) (h 2) → 0 ≤ a 4 ∧ QQ x ≤ a 3 + dt a c x + a 4 * ds x c
  --> ⊢ 0 ≤ fin (a 0) (a 1) (a 2) (a 3) (a 4) (h 0) (h 1) (h 2) t lam
  · simp only [Numerics.fin]; split_ifs <;> positivity
lemma subI (F : Facts) (c h : X) (hh : ∀ k, 0 ≤ h k) (t lam : ℝ) (H : subc (c 0) (c 1) (c 2) (h 0) (h 1) (h 2) t lam < 1000000000000) :
    (∀ x ∈ Bx (c-h) (c+h), QQ x ≤ lam) ∧ ∀ (u : X → ℝ) (m : ℝ), Continuous u →
    ∫ x in Bx (c-h) (c+h), (QQ x*u x^2-lam*(u x-m)^2-2*t*m*(u x-m)) ≤ 8*h 0*h 1*h 2*m^2*subc (c 0) (c 1) (c 2) (h 0) (h 1) (h 2) t lam := by
  obtain ⟨a,e,J⟩ := (subj F c h t lam).resolve_left H.ne
  --> a : ℕ → ℝ
  --> e : subc (c 0) (c 1) (c 2) (h 0) (h 1) (h 2) t lam = fin (a 0) (a 1) (a 2) (a 3) (a 4) (h 0) (h 1) (h 2) t lam
  --> J : ∀ (x : X), √(ds x c) ≤ nm (h 0) (h 1) (h 2) → 0 ≤ a 4 ∧ QQ x ≤ a 3 + dt a c x + a 4 * ds x c
  rw [e] at H ⊢; clear e
  --> H : fin (a 0) (a 1) (a 2) (a 3) (a 4) (h 0) (h 1) (h 2) t lam < 1000000000000
  --> ⊢ … ∧ ∀ (u : X → ℝ) (m : ℝ), Continuous u → … ≤ 8 * h 0 * h 1 * h 2 * m ^ 2 * fin (a 0) (a 1) (a 2) (a 3) (a 4) (h 0) (h 1) (h 2) t lam
  simp only [Numerics.fin] at H ⊢
  split_ifs at H ⊢ with T
  swap; /-> T : ¬a 3 + nm (a 0) (a 1) (a 2) * nm (h 0) (h 1) (h 2) + a 4 * nm (h 0) (h 1) (h 2) ^ 2 < lam;  H : 1000000000000 < 1000000000000  ⊢ … ∧ ∀ (u : X → ℝ) (m : ℝ), Continuous u → … ≤ 8 * h 0 * h 1 * h 2 * m ^ 2 * 1000000000000 -/ exact absurd H (lt_irrefl _)
  --> T : a 3 + nm (a 0) (a 1) (a 2) * nm (h 0) (h 1) (h 2) + a 4 * nm (h 0) (h 1) (h 2) ^ 2 < lam
  --> H : max 0 (a 3 + a 4 * ((h 0 ^ 2 + h 1 ^ 2 + h 2 ^ 2) / 3) + ((a 3 - t) ^ 2 + ((a 0 * h 0) ^ 2 + (a 1 * h 1) ^ 2 + (a 2 * h 2) ^ 2) / 3 + a 4 * (2 * (a 3 - t + nm (a 0) (a 1) (a 2) * nm (h 0) (h 1) (h 2)) + a 4 * nm (h 0) (h 1) (h 2) ^ 2) * ((h 0 ^ 2 + h 1 ^ 2 + h 2 ^ 2) / 3)) / (lam - (a 3 + nm (a 0) (a 1) (a 2) * nm (h 0) (h 1) (h 2) + a 4 * nm (h 0) (h 1) (h 2) ^ 2))) < 1000000000000
  --> ⊢ (long)
  clear H
  set r := nm (h 0) (h 1) (h 2)
  --> ⊢ … ∧ ∀ (u : X → ℝ) (m : ℝ), Continuous u → … ≤ 8 * h 0 * h 1 * h 2 * m ^ 2 * max 0 (a 3 + a 4 * ((h 0 ^ 2 + h 1 ^ 2 + h 2 ^ 2) / 3) + ((a 3 - t) ^ 2 + ((a 0 * h 0) ^ 2 + (a 1 * h 1) ^ 2 + (a 2 * h 2) ^ 2) / 3 + a 4 * (2 * (a 3 - t + nm (a 0) (a 1) (a 2) * r) + a 4 * r ^ 2) * ((h 0 ^ 2 + h 1 ^ 2 + h 2 ^ 2) / 3)) / (lam - (a 3 + nm (a 0) (a 1) (a 2) * r + a 4 * r ^ 2)))
  set n := nm (a 0) (a 1) (a 2)
  --> ⊢ … ∧ ∀ (u : X → ℝ) (m : ℝ), Continuous u → … ≤ 8 * h 0 * h 1 * h 2 * m ^ 2 * max 0 (… + (… + a 4 * (2 * (a 3 - t + n * r) + a 4 * r ^ 2) * ((h 0 ^ 2 + h 1 ^ 2 + h 2 ^ 2) / 3)) / (lam - (a 3 + n * r + a 4 * r ^ 2)))
  have K x (hx : x ∈ Bx (c-h) (c+h)) : QQ x ≤ a 3+dt a c x+a 4*ds x c ∧ dt a c x ≤ n*r ∧ 0 ≤ a 4*ds x c ∧ a 4*ds x c ≤ a 4*r^2 := by
    have b k : (x k-c k)^2 ≤ h k^2 := by
      obtain ⟨p,q⟩ : c k-h k < x k ∧ x k ≤ c k+h k := hx k trivial
      exact sq_le_sq' (by linarith) (by linarith)
    have s : √(ds x c) ≤ r := Real.sqrt_le_sqrt (by unfold ds; /-> ⊢ (x 0 - c 0) ^ 2 + (x 1 - c 1) ^ 2 + (x 2 - c 2) ^ 2 ≤ h 0 ^ 2 + h 1 ^ 2 + h 2 ^ 2 + 1e-12 -/ linarith [b 0,b 1,b 2])
    let C : Cx := ⟨c,x,_,r,Real.sqrt_nonneg _,s,Real.sq_sqrt (ds0 _ _)⟩
    exact ⟨(J x s).2, (abs_le.1 (C.cn a)).2.trans (mul_le_mul_of_nonneg_left s (nm0 ..)), mul_nonneg (J x s).1 (ds0 _ _), mul_le_mul_of_nonneg_left (Real.sqrt_le_iff.1 s).2 (J x s).1⟩
  refine ⟨fun x hx => by obtain ⟨_,_,_,_⟩ := K x hx; linarith, fun u m cu => ?_⟩
  --> u : X → ℝ;  m : ℝ;  cu : Continuous u
  have g0 := sub_pos.2 T
  --> g0 : 0 < lam - (a 3 + n * r + a 4 * r ^ 2)
  generalize eg : lam-(a 3+n*r+a 4*r^2) = g at *
  --> g : ℝ;  eg : lam - (a 3 + n * r + a 4 * r ^ 2) = g;  g0 : 0 < g
  --> ⊢ … ≤ 8 * h 0 * h 1 * h 2 * m ^ 2 * max 0 (… + … / g)
  refine (bpoly c h hh (m^2*(a 3+(a 3-t)^2/g)) (m^2*(1+2*(a 3-t)/g)) (m^2*(a 4+a 4*(2*(a 3-t+n*r)+a 4*r^2)/g)) (m^2/g) a (by fun_prop) fun x hx => ?_).trans ?_
  --> x : X;  hx : x ∈ Bx (c - h) (c + h)
  --> ⊢ … ≤ m ^ 2 * (a 3 + (a 3 - t) ^ 2 / g) + m ^ 2 * (1 + 2 * (a 3 - t) / g) * dt a c x + m ^ 2 * (a 4 + … / g) * ds x c + m ^ 2 / g * dt a c x ^ 2
  · obtain ⟨k1,k2,k3,k4⟩ := K x hx
    --> k1 : QQ x ≤ a 3 + dt a c x + a 4 * ds x c;  k2 : dt a c x ≤ n * r;  k3 : 0 ≤ a 4 * ds x c
    --> k4 : a 4 * ds x c ≤ a 4 * r ^ 2
    have p1 := mul_le_mul_of_nonneg_right k1 (sq_nonneg (u x))
    --> p1 : QQ x * u x ^ 2 ≤ (a 3 + dt a c x + a 4 * ds x c) * u x ^ 2
    have p2 := mul_le_mul_of_nonneg_right (show g ≤ lam-(a 3+dt a c x+a 4*ds x c) by linarith) (sq_nonneg (u x-m))
    --> p2 : g * (u x - m) ^ 2 ≤ (lam - (a 3 + dt a c x + a 4 * ds x c)) * (u x - m) ^ 2
    have p3 (y z : ℝ) : 2*y*z ≤ g*y^2+z^2/g := by field_simp; /-> ⊢ 2 * y * z * g ≤ y ^ 2 * g ^ 2 + z ^ 2 -/ linarith [sq_nonneg (g*y-z)]
    have p4 := mul_le_mul_of_nonneg_left (show 2*dt a c x+a 4*ds x c ≤ 2*n*r+a 4*r^2 by linarith) (mul_nonneg (show 0 ≤ m^2/g by positivity) k3)
    --> p4 : m ^ 2 / g * (a 4 * ds x c) * (2 * dt a c x + a 4 * ds x c) ≤ m ^ 2 / g * (a 4 * ds x c) * (2 * n * r + a 4 * r ^ 2)
    linear_combination p1+p2+p4+p3 (u x-m) (m*(a 3+dt a c x+a 4*ds x c-t))
  · have := hh 0; have := hh 1; have := hh 2
    --> this✝¹ : 0 ≤ h 0;  this✝ : 0 ≤ h 1;  this : 0 ≤ h 2  ⊢ (long)
    refine le_of_eq_of_le ?_ (mul_le_mul_of_nonneg_left (le_max_right _ _) (by positivity))
    ring
end
noncomputable section
open Finset Numerics MeasureTheory
def BB (p i : ℕ) := Bx (fun k => lo p i k) (fun k => hi p i k)
lemma mBB (p i) : MeasurableSet (BB p i) := mBx _ _
lemma cellE (p i n : ℕ) (a : Fin 3 → ℕ) : Bx ((fun k : Fin 3 => ce p i n (a k) k)-fun k : Fin 3 => hw p i n k) ((fun k : Fin 3 => ce p i n (a k) k)+fun k : Fin 3 => hw p i n k) = Bx (fun k => lo p i k+a k*(2*hw p i n k)) (fun k => lo p i k+(a k+1)*(2*hw p i n k)) := by
  congr 1 <;> ext k <;> simp [ce] <;> ring
lemma BBe (p i) : BB p i = Bx ((fun k : Fin 3 => ce p i 1 0 k)-fun k : Fin 3 => hw p i 1 k) ((fun k : Fin 3 => ce p i 1 0 k)+fun k : Fin 3 => hw p i 1 k) := by
  unfold BB; /-> ⊢ (Bx (fun k => lo p i ↑k) fun k => hi p i ↑k) = … -/ congr 1 <;> ext k <;> simp [ce,hw] <;> ring
lemma tailQ (F : Facts) (x : X) (k) (h : 200 ≤ |x k|) : QQ x ≤ 0 := by
  have b a e (d : Fin 3) : |x d-nr a d| ≤ rr a e x := by
    apply Real.abs_le_sqrt
    --> ⊢ (x d - nr a ↑d) ^ 2 ≤ (x 0 - nr a 0) ^ 2 + (x 1 - nr a 1) ^ 2 + (x 2 - nr a 2) ^ 2 + e ^ 2
    have := single_le_sum (f := fun d : Fin 3 => (x d-nr a d)^2) (fun _ _ => sq_nonneg _) (mem_univ d)
    --> this : (x d - nr a ↑d) ^ 2 ≤ ∑ x_1, (x x_1 - nr a ↑x_1) ^ 2
    rw [Fin.sum_univ_three] at this
    --> this : (x d - nr a ↑d) ^ 2 ≤ (x 0 - nr a ↑0) ^ 2 + (x 1 - nr a ↑1) ^ 2 + (x 2 - nr a ↑2) ^ 2
    exact this.trans (le_add_of_nonneg_right (sq_nonneg e))
  have r a e : 195 ≤ rr a e x := by
    have : |nr a k| ≤ 5 := by unfold nr nx ny; /-> ⊢ |if ↑k = 0 then if a = 0 then 3.078 else if a = 1 then 0.45 else if a = 2 then -2.193 else if a = 3 then 0.812 else -4.422 else if ↑k = 1 then if a = 0 then 1.452 else if a = 1 then -0.647 else if a = 2 then 0.302 else if a = 3 then -2.544 else 1.505 else 0| ≤ 5 -/ split_ifs <;> norm_num [abs_le]
    linarith [b a e k, abs_sub_abs_le_abs_sub (x k) (nr a k)]
  have w : 0 ≤ WU x := by simpa [WT] using WTle F (fun _ _ => 0) x (by simp)
  have v : ∑ a ∈ range 5, nz a*(1/max (rr a 0 x) 0.00005) ≤ ∑ a ∈ range 5, nz a*(1/195) := by
    gcongr with a; exact (nz0 a).le; /-> a : ℕ;  a✝ : a ∈ range 5  ⊢ 195 ≤ max (rr a 0 x) 5e-5 -/ exact le_max_of_le_left (r ..)
  have u : UU x ≤ ∑ a ∈ range 3, wc a*(1/195)+0.0001 := by
    unfold UU; gcongr with a; exact (wc0 a).le; /-> a : ℕ;  a✝ : a ∈ range 3  ⊢ 195 ≤ Ro a x -/ exact r ..
  have U := UU0 x
  --> U : 0 < UU x
  have g d : (GU d x/UU x)^2 ≤ (1/195)^2 := by
    rw [← sq_abs]; gcongr 1
    --> ⊢ |GU d x / UU x| ≤ 1 / 195
    rw [abs_div, abs_of_pos U, div_le_iff₀ U, UU, mul_add, mul_sum]
    --> ⊢ |GU d x| ≤ ∑ i ∈ range 3, 1 / 195 * (wc i * (1 / Ro i x)) + 1 / 195 * 1e-4
    refine le_add_of_le_of_nonneg ((abs_sum_le_sum_abs _ _).trans (sum_le_sum fun a _ => ?_)) (by norm_num)
    --> a : ℕ;  x✝ : a ∈ range 3
    --> ⊢ |wc a * (1 / Ro a x * (1 / Ro a x) * (1 / Ro a x) * (x d - nr a ↑d))| ≤ 1 / 195 * (wc a * (1 / Ro a x))
    have := wc0 a; have R := Ro0 a x
    --> this : 0 < wc a;  R : 0 < Ro a x
    rw [← mul_assoc, abs_mul, abs_of_pos (by positivity)]
    --> ⊢ wc a * (1 / Ro a x * (1 / Ro a x) * (1 / Ro a x)) * |x d - nr a ↑d| ≤ 1 / 195 * (wc a * (1 / Ro a x))
    calc _ ≤ wc a*(1/Ro a x*(1/Ro a x)*(1/Ro a x))*Ro a x := by gcongr; /-> ⊢ |x d - nr a ↑d| ≤ Ro a x -/ exact b ..
      _ = 1/Ro a x*(wc a*(1/Ro a x)) := by field_simp
      _ ≤ _ := by gcongr; /-> ⊢ 195 ≤ Ro a x -/ exact r ..
  conv_rhs at v => norm_num [sum_range_succ,nz]
  --> v : ∑ a ∈ range 5, nz a * (1 / max (rr a 0 x) 5e-5) ≤ 16 / 195
  conv_rhs at u => norm_num [sum_range_succ,wc]
  --> u : UU x ≤ 23339 / 390000
  rw [QQ, Fin.sum_univ_three]
  --> ⊢ ∑ a ∈ range 5, nz a * (1 / max (rr a 0 x) 5e-5) + (0.125 * (GU 0 x / UU x) ^ 2 + 0.125 * (GU 1 x / UU x) ^ 2 + 0.125 * (GU 2 x / UU x) ^ 2) + par 1 * UU x + (par 2 - par 0) - WU x ≤ 0
  nlinarith [g 0,g 1,g 2,F.1.2.1,F.1.2.2.2.1]
section
variable (F : Facts) {p i : ℕ} (hp : p < 2)
include F hp
lemma cover (x : X) (h : 0 < x 2) : QQ x ≤ 0 ∨ ∃ i < sz p 0, x ∈ BB p i := by
  by_cases t : ∃ k, 200 ≤ |x k|
  --> t : ∃ k, 200 ≤ |x k|
  · exact .inl (t.elim (tailQ F x))
  --> t : ¬∃ k, 200 ≤ |x k|
  push Not at t
  --> t : ∀ (k : Fin 3), |x k| < 200
  obtain ⟨-,-,-,-,-,-,-,-,R,T,-,-,I,-⟩ := id F
  --> R : ∀ p < 2, ∀ k < 3, (lo p (sz p 2) k = if k = 2 then 0 else -200) ∧ hi p (sz p 2) k = 200
  --> T : ∀ p < 2, ∀ i < sz p 2 + 1, i < sz p 1 ∨ tr p i 0 < i ∧ tr p i 1 < i ∧ tr p i 2 < 3 ∧ ∀ k < 3, lo p (tr p i 0) k = lo p i k ∧ hi p (tr p i 1) k = hi p i k ∧ (k = tr p i 2 ∧ lo p (tr p i 1) k = hi p (tr p i 0) k ∨ lo p (tr p i 1) k = lo p i k ∧ hi p (tr p i 0) k = hi p i k)
  --> I : ∀ p < 2, ∀ i < sz p 1, i < sz p 0 ∨ subc (ce p i 1 0 0) (ce p i 1 0 1) (ce p i 1 0 2) (hw p i 1 0) (hw p i 1 1) (hw p i 1 2) 0 0 < 1000000000000
  have : ∀ i, i < sz p 2+1 → x ∈ BB p i → QQ x ≤ 0 ∨ ∃ i < sz p 0, x ∈ BB p i := by
    intro i; induction i using Nat.strong_induction_on with | _ i ih => ?_
    --> i : ℕ;  ih : ∀ m < i, m < sz p 2 + 1 → x ∈ BB p m → QQ x ≤ 0 ∨ ∃ i < sz p 0, x ∈ BB p i
    --> ⊢ i < sz p 2 + 1 → x ∈ BB p i → QQ x ≤ 0 ∨ ∃ i < sz p 0, x ∈ BB p i
    intro h1 hx
    --> h1 : i < sz p 2 + 1;  hx : x ∈ BB p i
    have hk (k : Fin 3) : lo p i k < x k ∧ x k ≤ hi p i k := hx k trivial
    rcases T p hp i h1 with a | ⟨a,b,c,d⟩
    --> a : i < sz p 1
    · rcases I p hp i a with a | a
      --> a : i < sz p 0
      · exact .inr ⟨i,a,hx⟩
      --> a : subc (ce p i 1 0 0) (ce p i 1 0 1) (ce p i 1 0 2) (hw p i 1 0) (hw p i 1 1) (hw p i 1 2) 0 0 < 1000000000000
      rw [BBe] at hx
      --> hx : x ∈ Bx ((fun k => ce p i 1 0 ↑k) - fun k => hw p i 1 ↑k) ((fun k => ce p i 1 0 ↑k) + fun k => hw p i 1 ↑k)
      exact .inl ((subI F (fun k => ce p i 1 0 k) (fun k => hw p i 1 k) (fun k => by simp only [hw,Nat.cast_one]; linarith [(hk k).1,(hk k).2]) 0 0 a).1 x hx)
    --> a : tr p i 0 < i;  b : tr p i 1 < i;  c : tr p i 2 < 3
    --> d : ∀ k < 3, lo p (tr p i 0) k = lo p i k ∧ hi p (tr p i 1) k = hi p i k ∧ (k = tr p i 2 ∧ lo p (tr p i 1) k = hi p (tr p i 0) k ∨ lo p (tr p i 1) k = lo p i k ∧ hi p (tr p i 0) k = hi p i k)
    by_cases s : x ⟨_,c⟩ ≤ hi p (tr p i 0) (tr p i 2)
    --> s : x ⟨tr p i 2, c⟩ ≤ hi p (tr p i 0) (tr p i 2)
    on_goal 1 => refine ih _ a (by omega) fun k _ => ?_
    on_goal 2 => refine ih _ b (by omega) fun k _ => ?_
    --> k : Fin 3;  x✝ : k ∈ Set.univ
    --> ⊢ x k ∈ (fun k => Set.Ioc ((fun k => lo p (tr p i 0) ↑k) k) ((fun k => hi p (tr p i 0) ↑k) k)) k
    all_goals
      obtain ⟨k1,k2⟩ := hk k
      obtain ⟨d1,d2,⟨e,f⟩|⟨e,f⟩⟩ := d k k.2
      · rw [show (⟨_,c⟩:Fin 3) = k from Fin.ext e.symm, ← e] at s
        constructor <;> linarith
      · constructor <;> linarith
  refine this _ (Nat.lt_succ_self _) fun k _ => ?_
  --> k : Fin 3;  x✝ : k ∈ Set.univ
  --> ⊢ x k ∈ (fun k => Set.Ioc ((fun k => lo p (sz p 2) ↑k) k) ((fun k => hi p (sz p 2) ↑k) k)) k
  simp only [R p hp k k.2]
  --> ⊢ x k ∈ Set.Ioc (if ↑k = 2 then 0 else -200) 200
  refine ⟨?_,(abs_lt.1 (t k)).2.le⟩
  --> ⊢ (if ↑k = 2 then 0 else -200) < x k
  split_ifs with e
  --> e : ↑k = 2  ⊢ 0 < x k
  · rwa [show k = 2 from Fin.ext e]
  --> e : ¬↑k = 2  ⊢ -200 < x k
  · exact (abs_lt.1 (t k)).1
lemma disj {j x} (a : i < sz p 0) (b : j < sz p 0) (c : x ∈ BB p i) (d : x ∈ BB p j) : j = i := by
  obtain ⟨-,-,-,-,-,-,-,-,-,-,-,D,-⟩ := F
  --> D : ∀ p < 2, ∀ i < sz p 0, ∀ j < i, hi p i 0 ≤ lo p j 0 ∨ hi p j 0 ≤ lo p i 0 ∨ hi p i 1 ≤ lo p j 1 ∨ hi p j 1 ≤ lo p i 1 ∨ hi p i 2 ≤ lo p j 2 ∨ hi p j 2 ≤ lo p i 2
  have k i j (a : i < sz p 0) (c : x ∈ BB p i) (d : x ∈ BB p j) : ¬ j < i := fun h => by
    --> a✝ : i✝ < sz p 0;  b : j✝ < sz p 0;  c✝ : x ∈ BB p i✝;  d✝ : x ∈ BB p j✝;  h : j < i  ⊢ False
    have e (k : Fin 3) := ((c k trivial).1.trans_le (d k trivial).2).not_ge
    --> e : ∀ (k : Fin 3), ¬(fun k => hi p j ↑k) k ≤ (fun k => lo p i ↑k) k
    have f (k : Fin 3) := ((d k trivial).1.trans_le (c k trivial).2).not_ge
    --> f : ∀ (k : Fin 3), ¬(fun k => hi p i ↑k) k ≤ (fun k => lo p j ↑k) k
    rcases D p hp i a j h with h|h|h|h|h|h
    --> h : hi p i 0 ≤ lo p j 0
    exacts [f 0 h,e 0 h,f 1 h,e 1 h,f 2 h,e 2 h]
  exact le_antisymm (not_lt.1 (k j i b d c)) (not_lt.1 (k i j a c d))
variable (h : i < sz p 0)
include h
lemma hw0 {n} (hn : 0 < n) (k : Fin 3) : 0 < hw p i n k := by
  have := sub_pos.2 ((F.2.2.2.2.2.2.2.2.2.2.1 p hp i h).2.2.2.2.2.2.2 k k.2).1
  --> this : 0 < hi p i ↑k - lo p i ↑k
  unfold hw; /-> ⊢ 0 < (hi p i ↑k - lo p i ↑k) / ↑n / 2 -/ positivity
lemma boxI {u : X → ℝ} (hu : Tst u) : ∫ x in BB p i, QQ x*u x^2 ≤ qq p i*(∫ x in BB p i, u x)^2+eta p/2*∫ x in BB p i, GS u x := by
  obtain ⟨-,-,-,-,-,-,E,-,-,-,A,-,-,S,-⟩ := id F
  --> E : ∀ p < 2, 0 < eta p ∧ eta p < 0.9 ∧ (∀ s < 11, 0 ≤ gw p s) ∧ 1 ≤ ((0.9984 - eta p) / 2 * gx 200000 + par 2) * gw p 10
  --> A : ∀ p < 2, ∀ i < sz p 0, 0 < qq p i ∧ 0 < kk p i ∧ 0 < ns p i ∧ 0 ≤ lo p i 2 ∧ ln 2 (nl - 1 - ilo p i 2) = -lo p i 2 ∧ ln 2 (nl - 1 - ihi p i 2) = -hi p i 2 ∧ qq p i * vol p i * ↑(ns p i) ^ 3 < 1000000000000 ∧ ∀ k < 3, lo p i k < hi p i k ∧ kk p i * (hi p i k - lo p i k) < Real.pi
  --> S : ∀ p < 2, ∀ i < sz p 0, ∑ a ∈ range (ns p i), ∑ b ∈ range (ns p i), ∑ c ∈ range (ns p i), subc (ce p i (ns p i) a 0) (ce p i (ns p i) b 1) (ce p i (ns p i) c 2) (hw p i (ns p i) 0) (hw p i (ns p i) 1) (hw p i (ns p i) 2) (tt p i) (eta p / 2 * kk p i ^ 2) ≤ qq p i * vol p i * ↑(ns p i) ^ 3
  obtain ⟨q0,k0,n0,-,-,-,big,L⟩ := A p hp i h
  --> q0 : 0 < qq p i;  k0 : 0 < kk p i;  n0 : 0 < ns p i
  --> big : qq p i * vol p i * ↑(ns p i) ^ 3 < 1000000000000
  --> L : ∀ k < 3, lo p i k < hi p i k ∧ kk p i * (hi p i k - lo p i k) < Real.pi
  replace S := S p hp i h
  --> S : ∑ a ∈ range (ns p i), ∑ b ∈ range (ns p i), ∑ c ∈ range (ns p i), subc (ce p i (ns p i) a 0) (ce p i (ns p i) b 1) (ce p i (ns p i) c 2) (hw p i (ns p i) 0) (hw p i (ns p i) 1) (hw p i (ns p i) 2) (tt p i) (eta p / 2 * kk p i ^ 2) ≤ qq p i * vol p i * ↑(ns p i) ^ 3
  replace E := (E p hp).1
  --> E : 0 < eta p
  clear A
  have cu := hu.s.continuous
  --> cu : Continuous u
  have V : vol p i = 8*hw p i (ns p i) 0*hw p i (ns p i) 1*hw p i (ns p i) 2*(ns p i)^3 := by
    simp only [vol,hw,prod_range_succ,prod_range_zero]; field_simp; /-> ⊢ (hi p i 0 - lo p i 0) * (hi p i 1 - lo p i 1) * (hi p i 2 - lo p i 2) * 2 ^ 3 = (hi p i 0 - lo p i 0) * (hi p i 1 - lo p i 1) * (hi p i 2 - lo p i 2) * 8 -/ ring
  have w0 : 0 < hw p i (ns p i) 0 := hw0 F hp h n0 0
  have w1 : 0 < hw p i (ns p i) 1 := hw0 F hp h n0 1
  have w2 : 0 < hw p i (ns p i) 2 := hw0 F hp h n0 2
  have v0 : 0 < vol p i := by rw [V]; /-> ⊢ 0 < 8 * hw p i (ns p i) 0 * hw p i (ns p i) 1 * hw p i (ns p i) 2 * ↑(ns p i) ^ 3 -/ positivity
  have vv : volume.real (BB p i) = vol p i := by
    rw [vol,prod_range]; /-> ⊢ volume.real (BB p i) = ∏ i_1, (hi p i ↑i_1 - lo p i ↑i_1) -/ exact Real.volume_pi_Ioc_toReal fun k => (L k k.2).1.le
  obtain ⟨m,hm⟩ : ∃ m, ∫ x in BB p i, u x = vol p i*m := ⟨_,(mul_div_cancel₀ _ v0.ne').symm⟩
  obtain ⟨c,hc⟩ := poin (l := fun k => lo p i k) (h := fun k => hi p i k) k0 (fun k => L k k.2) hu.s
  --> c : ℝ
  --> hc : ∫ (x : X) in Bx (fun k => lo p i ↑k) fun k => hi p i ↑k, kk p i ^ 2 * (u x - c) ^ 2 ≤ ∫ (x : X) in Bx (fun k => lo p i ↑k) fun k => hi p i ↑k, GS u x
  set lam := eta p/2*kk p i^2 with hl
  have K : ∫ x in BB p i, (QQ x*u x^2-lam*(u x-m)^2-2*tt p i*m*(u x-m)) ≤ 8*hw p i (ns p i) 0*hw p i (ns p i) 1*hw p i (ns p i) 2*m^2*(qq p i*vol p i*(ns p i)^3) := by
    refine le_trans ?_ (mul_le_mul_of_nonneg_left S (by positivity))
    --> ⊢ … ≤ … * ∑ a ∈ range (ns p i), ∑ b ∈ range (ns p i), ∑ c ∈ range (ns p i), subc (ce p i (ns p i) a 0) (ce p i (ns p i) b 1) (ce p i (ns p i) c 2) (hw p i (ns p i) 0) (hw p i (ns p i) 1) (hw p i (ns p i) 2) (tt p i) lam
    rw [show BB p i = Bx (fun k => lo p i k) (fun k => lo p i k+ns p i*(2*hw p i (ns p i) k)) by unfold BB hw; congr 1; ext k; field_simp; /-> k : Fin 3  ⊢ hi p i ↑k = lo p i ↑k + (hi p i ↑k - lo p i ↑k) -/ ring,
      bsplit _ _ (fun k => by linarith [hw0 F hp h n0 k]) _ (by fun_prop)]
    --> ⊢ ∑ a ∈ range (ns p i), ∑ b ∈ range (ns p i), ∑ c ∈ range (ns p i), ∫ (x : X) in Bx (fun k => lo p i ↑k + ↑(![a, b, c] k) * (2 * hw p i (ns p i) ↑k)) fun k => lo p i ↑k + (↑(![a, b, c] k) + 1) * (2 * hw p i (ns p i) ↑k), … ≤ …
    simp only [mul_sum]
    --> ⊢ … ≤ ∑ x ∈ range (ns p i), ∑ x_1 ∈ range (ns p i), ∑ i_1 ∈ range (ns p i), … * subc (ce p i (ns p i) x 0) (ce p i (ns p i) x_1 1) (ce p i (ns p i) i_1 2) (hw p i (ns p i) 0) (hw p i (ns p i) 1) (hw p i (ns p i) 2) (tt p i) lam
    refine sum_le_sum fun a ha => sum_le_sum fun b hb => sum_le_sum fun c hc => ?_
    --> hc✝ : ∫ (x : X) in Bx (fun k => lo p i ↑k) fun k => hi p i ↑k, kk p i ^ 2 * (u x - c✝) ^ 2 ≤ ∫ (x : X) in Bx (fun k => lo p i ↑k) fun k => hi p i ↑k, GS u x
    --> a : ℕ;  ha : a ∈ range (ns p i);  b : ℕ;  hb : b ∈ range (ns p i);  c : ℕ;  hc : c ∈ range (ns p i)
    --> ⊢ … ≤ … * subc (ce p i (ns p i) a 0) (ce p i (ns p i) b 1) (ce p i (ns p i) c 2) (hw p i (ns p i) 0) (hw p i (ns p i) 1) (hw p i (ns p i) 2) (tt p i) lam
    rw [← cellE]
    --> ⊢ ∫ (x : X) in Bx ((fun k => ce p i (ns p i) (![a, b, c] k) ↑k) - fun k => hw p i (ns p i) ↑k) ((fun k => ce p i (ns p i) (![a, b, c] k) ↑k) + fun k => hw p i (ns p i) ↑k), … ≤ …
    refine (subI F _ _ (fun k => (hw0 F hp h n0 k).le) _ _ (lt_of_le_of_lt (le_trans ?_ S) big)).2 u m cu
    --> ⊢ subc (ce p i (ns p i) (![a, b, c] 0) ↑0) (ce p i (ns p i) (![a, b, c] 1) ↑1) (ce p i (ns p i) (![a, b, c] 2) ↑2) (hw p i (ns p i) ↑0) (hw p i (ns p i) ↑1) (hw p i (ns p i) ↑2) (tt p i) lam ≤ ∑ a ∈ range (ns p i), ∑ b ∈ range (ns p i), ∑ c ∈ range (ns p i), …
    have z a b c d e f t l : 0 ≤ subc a b c d e f t l := sub0 F ![a,b,c] ![d,e,f] t l
    refine le_trans ?_ (single_le_sum (fun _ _ => sum_nonneg fun _ _ => sum_nonneg fun _ _ => z ..) ha)
    --> ⊢ … ≤ ∑ i_1 ∈ range (ns p i), ∑ i_2 ∈ range (ns p i), subc (ce p i (ns p i) a 0) (ce p i (ns p i) i_1 1) (ce p i (ns p i) i_2 2) (hw p i (ns p i) 0) (hw p i (ns p i) 1) (hw p i (ns p i) 2) (tt p i) lam
    refine le_trans ?_ (single_le_sum (fun _ _ => sum_nonneg fun _ _ => z ..) hb)
    --> ⊢ … ≤ ∑ i_1 ∈ range (ns p i), subc (ce p i (ns p i) a 0) (ce p i (ns p i) b 1) (ce p i (ns p i) i_1 2) (hw p i (ns p i) 0) (hw p i (ns p i) 1) (hw p i (ns p i) 2) (tt p i) lam
    refine le_trans ?_ (single_le_sum (fun _ _ => z ..) hc)
    --> ⊢ … ≤ subc (ce p i (ns p i) a 0) (ce p i (ns p i) b 1) (ce p i (ns p i) c 2) (hw p i (ns p i) 0) (hw p i (ns p i) 1) (hw p i (ns p i) 2) (tt p i) lam
    exact le_rfl
  have e x : QQ x*u x^2-lam*(u x-m)^2-2*tt p i*m*(u x-m) = QQ x*u x^2-eta p/2*(kk p i^2*(u x-c)^2)+(2*lam*(m-c)-2*tt p i*m)*(u x-m)+lam*(m-c)^2 := by rw [hl]; /-> ⊢ QQ x * u x ^ 2 - eta p / 2 * kk p i ^ 2 * (u x - m) ^ 2 - 2 * tt p i * m * (u x - m) = … + (2 * (eta p / 2 * kk p i ^ 2) * (m - c) - 2 * tt p i * m) * (u x - m) + eta p / 2 * kk p i ^ 2 * (m - c) ^ 2 -/ ring
  simp only [e] at K
  --> K : ∫ (x : X) in BB p i, QQ x * u x ^ 2 - eta p / 2 * (kk p i ^ 2 * (u x - c) ^ 2) + (2 * lam * (m - c) - 2 * tt p i * m) * (u x - m) + lam * (m - c) ^ 2 ≤ …
  unfold BB at *
  --> vv : volume.real (Bx (fun k => lo p i ↑k) fun k => hi p i ↑k) = vol p i
  --> hm : ∫ (x : X) in Bx (fun k => lo p i ↑k) fun k => hi p i ↑k, u x = vol p i * m
  --> K : ∫ (x : X) in Bx (fun k => lo p i ↑k) fun k => hi p i ↑k, … ≤ …
  --> ⊢ ∫ (x : X) in Bx (fun k => lo p i ↑k) fun k => hi p i ↑k, QQ x * u x ^ 2 ≤ qq p i * (∫ (x : X) in Bx (fun k => lo p i ↑k) fun k => hi p i ↑k, u x) ^ 2 + eta p / 2 * ∫ (x : X) in Bx (fun k => lo p i ↑k) fun k => hi p i ↑k, GS u x
  rw [integral_add,integral_add,integral_sub,integral_const_mul,integral_const_mul (_-_),integral_sub,hm,setIntegral_const,setIntegral_const,vv] at K
  --> K : ((∫ (a : X) in …, QQ a * u a ^ 2) - eta p / 2 * ∫ (a : X) in Bx (fun k => lo p i ↑k) fun k => hi p i ↑k, kk p i ^ 2 * (u a - c) ^ 2) + … * (vol p i * m - vol p i • m) + vol p i • (lam * (m - c) ^ 2) ≤ …
  · have : 0 ≤ vol p i*(lam*(m-c)^2) := by positivity
    simp only [smul_eq_mul] at K
    --> K : … + … * (vol p i * m - vol p i * m) + vol p i * (lam * (m - c) ^ 2) ≤ …
    have em : (m*vol p i)^2 = (∫ x in BB p i, u x)^2 := by congr 1; unfold BB; /-> ⊢ m * vol p i = ∫ (x : X) in Bx (fun k => lo p i ↑k) fun k => hi p i ↑k, u x -/ linarith
    unfold BB at em
    --> em : (m * vol p i) ^ 2 = (∫ (x : X) in Bx (fun k => lo p i ↑k) fun k => hi p i ↑k, u x) ^ 2
    linear_combination K+this+eta p/2*hc-qq p i*vol p i*m^2*V+qq p i*em
  --> K : (((∫ (a : X) in …, QQ a * u a ^ 2) - eta p / 2 * ∫ (a : X) in Bx (fun k => lo p i ↑k) fun k => hi p i ↑k, kk p i ^ 2 * (u a - c) ^ 2) + … * ∫ (a : X) in Bx (fun k => lo p i ↑k) fun k => hi p i ↑k, u a - m) + ∫ (a : X) in Bx (fun k => lo p i ↑k) fun k => hi p i ↑k, lam * (m - c) ^ 2 ≤ …
  --> ⊢ Integrable u (volume.restrict (Bx (fun k => lo p i ↑k) fun k => hi p i ↑k))
  all_goals exact iBx (by fun_prop)
lemma wI : ∫ x in BB p i, 1/UU x ≤ wint p i := by
  let c : X := fun k => ce p i 1 0 k
  let w := 1/∑ a ∈ range 3, wc a*(1/Ro a c)
  have w1 : w*∑ a ∈ range 3, wc a*(1/Ro a c) = 1 := one_div_mul_cancel (sum_pos (fun a _ => mul_pos (wc0 a) (one_div_pos.2 (Ro0 a c))) (by simp)).ne'
  rw [BBe]
  --> ⊢ ∫ (x : X) in Bx ((fun k => ce p i 1 0 ↑k) - fun k => hw p i 1 ↑k) ((fun k => ce p i 1 0 ↑k) + fun k => hw p i 1 ↑k), 1 / UU x ≤ wint p i
  refine (bpoly c _ (fun k => (hw0 F hp h one_pos k).le) w 1 (∑ a ∈ range 3, wc a*w^2/(2*Ro a c^3)) 0 (fun k => ∑ a ∈ range 3, wc a*w^2/Ro a c^3*(ce p i 1 0 k-nr a k)) (continuous_const.div cUU fun x => (UU0 x).ne') fun x _ => ?_).trans_eq ?_
  --> x : X;  x✝ : x ∈ Bx (c - fun k => hw p i 1 ↑k) (c + fun k => hw p i 1 ↑k)
  --> ⊢ ((fun x => 1) / UU) x ≤ w + 1 * dt (fun k => ∑ a ∈ range 3, wc a * w ^ 2 / Ro a c ^ 3 * (ce p i 1 0 k - nr a k)) c x + (∑ a ∈ range 3, wc a * w ^ 2 / (2 * Ro a c ^ 3)) * ds x c + 0 * dt (fun k => ∑ a ∈ range 3, wc a * w ^ 2 / Ro a c ^ 3 * (ce p i 1 0 k - nr a k)) c x ^ 2
  · have U := UU0 x
    --> U : 0 < UU x
    have k a : wc a*(2*w/Ro a c/UU x-1/Ro a x/UU x^2) ≤ wc a*(w^2/Ro a c+w^2/(2*Ro a c^3)*(Ro a x^2-Ro a c^2)) := by
      have := Ro0 a x; have := Ro0 a c
      --> this✝ : 0 < Ro a x;  this : 0 < Ro a c
      refine mul_le_mul_of_nonneg_left (sub_nonneg.1 ?_) (wc0 a).le
      --> ⊢ 0 ≤ w ^ 2 / Ro a c + … - (2 * w / Ro a c / UU x - 1 / Ro a x / UU x ^ 2)
      refine le_of_le_of_eq (b := (w*Ro a x/Ro a c-1/UU x)^2/Ro a x+w^2/(2*Ro a c^3)*(Ro a x-Ro a c)^2) (by positivity) ?_
      --> ⊢ (w * Ro a x / Ro a c - 1 / UU x) ^ 2 / Ro a x + w ^ 2 / (2 * Ro a c ^ 3) * (Ro a x - Ro a c) ^ 2 = …
      field_simp; /-> ⊢ Ro a c * (w * Ro a x * UU x - Ro a c) ^ 2 * 2 + w ^ 2 * Ro a x * UU x ^ 2 * (Ro a x - Ro a c) ^ 2 = w ^ 2 * Ro a x * UU x ^ 2 * (Ro a c ^ 2 * 2 + (Ro a x ^ 2 - Ro a c ^ 2)) - Ro a c ^ 2 * 2 * (w * Ro a x * UU x * 2 - Ro a c) -/ ring
    have e a : Ro a x^2-Ro a c^2 = ds x c+2*dt (fun k => ce p i 1 0 k-nr a k) c x := by simp [Ro,rr2,ds,dt,c]; /-> ⊢ (x 0 - nr a 0) ^ 2 + (x 1 - nr a 1) ^ 2 + (x 2 - nr a 2) ^ 2 - ((ce p i 1 0 0 - nr a 0) ^ 2 + (ce p i 1 0 1 - nr a 1) ^ 2 + (ce p i 1 0 2 - nr a 2) ^ 2) = (x 0 - ce p i 1 0 0) ^ 2 + (x 1 - ce p i 1 0 1) ^ 2 + (x 2 - ce p i 1 0 2) ^ 2 + 2 * ((ce p i 1 0 0 - nr a 0) * (x 0 - ce p i 1 0 0) + (ce p i 1 0 1 - nr a 1) * (x 1 - ce p i 1 0 1) + (ce p i 1 0 2 - nr a 2) * (x 2 - ce p i 1 0 2)) -/ ring
    have u : (∑ a ∈ range 3, wc a*(1/Ro a x))/UU x^2 ≤ 1/UU x := by
      rw [div_le_iff₀ (by positivity), show 1/UU x*UU x^2 = UU x by field_simp, UU]; /-> ⊢ ∑ a ∈ range 3, wc a * (1 / Ro a x) ≤ ∑ a ∈ range 3, wc a * (1 / Ro a x) + 1e-4 -/ linarith
    simp only [e] at k
    --> k : ∀ (a : ℕ), … ≤ wc a * (w ^ 2 / Ro a c + w ^ 2 / (2 * Ro a c ^ 3) * (ds x c + 2 * dt (fun k => ce p i 1 0 k - nr a k) c x))
    show 1/UU x ≤ _
    --> ⊢ 1 / UU x ≤ …
    simp only [dt,sum_range_succ,sum_range_zero] at k u w1 ⊢
    --> k : ∀ (a : ℕ), … ≤ wc a * (w ^ 2 / Ro a c + w ^ 2 / (2 * Ro a c ^ 3) * (ds x c + 2 * ((ce p i 1 0 0 - nr a 0) * (x 0 - c 0) + (ce p i 1 0 1 - nr a 1) * (x 1 - c 1) + (ce p i 1 0 2 - nr a 2) * (x 2 - c 2))))
    --> u : (0 + wc 0 * (1 / Ro 0 x) + wc 1 * (1 / Ro 1 x) + wc 2 * (1 / Ro 2 x)) / UU x ^ 2 ≤ 1 / UU x
    --> w1 : w * (0 + wc 0 * (1 / Ro 0 c) + wc 1 * (1 / Ro 1 c) + wc 2 * (1 / Ro 2 c)) = 1  ⊢ (long)
    clear_value w
    linear_combination k 0+k 1+k 2+u+(w-2/UU x)*w1
  · show _ = vol p i*(w+(∑ a ∈ range 3, wc a*w^2/(2*Ro a c^3))*(∑ k ∈ range 3, hw p i 1 k^2)/3)
    clear_value w
    simp [vol,sum_range_succ,prod_range_succ,hw,-mul_eq_mul_right_iff]; ring
end
end
noncomputable section
open Finset Numerics MeasureTheory
section
variable {E : Type} [NormedAddCommGroup E] [NormedSpace ℝ E] {u v : E → ℝ}
lemma Tst.c (h : Tst u) : Continuous u := h.s.continuous
lemma Tst.df (h : Tst u) : Differentiable ℝ u := h.s.differentiable (by simp)
lemma Tst.d (h : Tst u) (e : E) : Tst fun x => fderiv ℝ u x e := ⟨(h.s.fderiv_right (by simp)).clm_apply contDiff_const, h.k.fderiv_apply ℝ e⟩
lemma Tst.ml (h : Tst u) (g : ContDiff ℝ (⊤:ℕ∞) v) : Tst fun x => v x*u x := ⟨g.mul h.s,h.k.mul_left⟩
lemma Tst.add (h : Tst u) (g : Tst v) : Tst fun x => u x+v x := ⟨h.s.add g.s,h.k.add g.k⟩
lemma Tst.sq (h : Tst u) : Tst fun x => u x^2 := by simpa only [pow_two] using h.ml h.s
variable [MeasurableSpace E] [OpensMeasurableSpace E] {μ : Measure E} [IsFiniteMeasureOnCompacts μ]
lemma Tst.i (h : Tst u) : Integrable u μ := h.c.integrable_of_hasCompactSupport h.k
lemma Tst.im (h : Tst u) (g : Continuous v) : Integrable (fun x => v x*u x) μ := (g.mul h.c).integrable_of_hasCompactSupport h.k.mul_left
end
lemma Tst.D {u : X → ℝ} (h : Tst u) (k) : Tst (Dk u k) := h.d _
lemma Tst.ig {u : X → ℝ} (h : Tst u) : Integrable (GS u) := integrable_finset_sum _ fun k _ => (h.D k).sq.i
open scoped Real ComplexConjugate FourierTransform Topology
def EE (t : ℝ) : ℂ := Complex.exp ((2*π*t:ℝ)*Complex.I)
@[simp] lemma nEE (t) : ‖EE t‖ = 1 := Complex.norm_exp_ofReal_mul_I _
@[fun_prop] lemma cEE : Continuous EE := by unfold EE; fun_prop
lemma aEE (s t) : EE (s+t) = EE s*EE t := by simp [EE,mul_add,add_mul,Complex.exp_add]
lemma jEE (t) : conj (EE t) = EE (-t) := by simp [EE,← Complex.exp_conj,map_ofNat]
lemma swE {α : Type} [MeasurableSpace α] {μ ν : Measure α} [SFinite μ] [SFinite ν] {f g : α → ℂ} (hf : Integrable f μ) (hg : Integrable g ν) (p : α → α → ℝ) (hp : Measurable fun z : α × α => p z.1 z.2) :
    Integrable (fun k => f k*∫ x, EE (p k x)*g x ∂ν) μ ∧ ∫ k, f k*∫ x, EE (p k x)*g x ∂ν ∂μ = ∫ x, g x*∫ k, EE (p k x)*f k ∂μ ∂ν := by
  have : Integrable (fun z : α × α => f z.1*(EE (p z.1 z.2)*g z.2)) (μ.prod ν) := by
    simp only [mul_left_comm (f _)]
    --> ⊢ Integrable (fun z => EE (p z.1 z.2) * (f z.1 * g z.2)) (μ.prod ν)
    exact (hf.mul_prod hg).bdd_mul (c := 1) (cEE.measurable.comp hp).aestronglyMeasurable (by simp)
  simp only [← integral_const_mul]
  --> ⊢ Integrable (fun k => ∫ (a : α), f k * (EE (p k a) * g a) ∂ν) μ ∧ ∫ (k : α), ∫ (a : α), f k * (EE (p k a) * g a) ∂ν ∂μ = ∫ (x : α), ∫ (a : α), g x * (EE (p a x) * f a) ∂μ ∂ν
  refine ⟨this.integral_prod_left, (integral_integral_swap this).trans ?_⟩
  --> ⊢ ∫ (y : α), ∫ (x : α), f x * (EE (p x y) * g y) ∂μ ∂ν = ∫ (x : α), ∫ (a : α), g x * (EE (p a x) * f a) ∂μ ∂ν
  congr! 4; /-> x✝¹ x✝ : α  ⊢ f x✝ * (EE (p x✝ x✝¹) * g x✝¹) = g x✝¹ * (EE (p x✝ x✝¹) * f x✝) -/ ring
def FT (u : X → ℝ) (k : X) := ∫ x : X, EE (-∑ i, k i*x i)*u x
lemma FTi {u : X → ℝ} (h : Tst u) : Integrable (FT u) ∧ ∀ x : X, ∫ k : X, EE (∑ i, k i*x i)*FT u k = u x := by
  have a : HasCompactSupport fun x : Space => (u x.ofLp:ℂ) := (h.k.comp_homeomorph (EuclideanSpace.equiv (Fin 3) ℝ).toHomeomorph).comp_left Complex.ofReal_zero
  let s := a.toSchwartzMap (Complex.ofRealCLM.contDiff.comp (h.s.comp (EuclideanSpace.equiv (Fin 3) ℝ).contDiff))
  have m := PiLp.volume_preserving_toLp (Fin 3)
  --> m : MeasurePreserving (WithLp.toLp 2) volume volume
  have t (f : Space → ℂ) := m.integral_comp (MeasurableEquiv.toLp 2 X).measurableEmbedding f
  --> t : ∀ (f : Space → ℂ), ∫ (x : Fin 3 → ℝ), f (WithLp.toLp 2 x) ∂volume = ∫ (y : WithLp 2 (Fin 3 → ℝ)), f y ∂volume
  have e : FT u = fun k => 𝓕 (s : Space → ℂ) (WithLp.toLp 2 k) := by
    ext k; rw [Real.fourier_eq',← t]; unfold FT; congr 1; ext x
    --> k x : X
    --> ⊢ EE (-∑ i, k i * x i) * ↑(u x) = Complex.exp (↑(-2 * π * inner ℝ (WithLp.toLp 2 x) (WithLp.toLp 2 k)) * Complex.I) • s (WithLp.toLp 2 x)
    congr 1; /-> ⊢ EE (-∑ i, k i * x i) = Complex.exp (↑(-2 * π * inner ℝ (WithLp.toLp 2 x) (WithLp.toLp 2 k)) * Complex.I) -/ simp [EE,PiLp.inner_apply]
  have i : Integrable (𝓕 (s : Space → ℂ)) := (𝓕 s).integrable
  rw [e]
  --> ⊢ Integrable (fun k => 𝓕 (⇑s) (WithLp.toLp 2 k)) volume ∧ ∀ (x : X), ∫ (k : X), EE (∑ i, k i * x i) * (fun k => 𝓕 (⇑s) (WithLp.toLp 2 k)) k = ↑(u x)
  refine ⟨m.integrable_comp_of_integrable i, fun x => Eq.trans ?_ (s.integrable.fourierInv_fourier_eq i (v := WithLp.toLp 2 x) s.continuous.continuousAt)⟩
  --> x : X
  --> ⊢ ∫ (k : X), EE (∑ i, k i * x i) * (fun k => 𝓕 (⇑s) (WithLp.toLp 2 k)) k = 𝓕⁻ (𝓕 ⇑s) (WithLp.toLp 2 x)
  rw [Real.fourierInv_eq',← t]; congr 1; ext k
  --> k : X
  --> ⊢ … = Complex.exp (↑(2 * π * inner ℝ (WithLp.toLp 2 k) (WithLp.toLp 2 x)) * Complex.I) • 𝓕 (⇑s) (WithLp.toLp 2 k)
  congr 1; /-> ⊢ EE (∑ i, k i * x i) = Complex.exp (↑(2 * π * inner ℝ (WithLp.toLp 2 k) (WithLp.toLp 2 x)) * Complex.I) -/ simp [EE,PiLp.inner_apply,mul_comm]
lemma pars {u g : X → ℝ} (h : Tst u) (hg : Integrable g) : Integrable (fun k => (FT u k*conj (FT g k)).re) ∧ ∫ k, (FT u k*conj (FT g k)).re = ∫ x, g x*u x := by
  have e k : conj (FT g k) = ∫ x : X, EE (∑ i, k i*x i)*g x := by simp [FT,← integral_conj,jEE]
  obtain ⟨a,b⟩ := swE (g := fun x => (g x:ℂ)) (FTi h).1 hg.ofReal (fun k x => ∑ i, k i*x i) (by fun_prop)
  --> a : Integrable (fun k => FT u k * ∫ (x : X), EE (∑ i, k i * x i) * ↑(g x)) volume
  --> b : ∫ (k : X), FT u k * ∫ (x : X), EE (∑ i, k i * x i) * ↑(g x) = ∫ (x : X), ↑(g x) * ∫ (k : X), EE (∑ i, k i * x i) * FT u k
  simp only [e]
  --> ⊢ Integrable (fun k => (FT u k * ∫ (x : X), EE (∑ i, k i * x i) * ↑(g x)).re) volume ∧ ∫ (k : X), (FT u k * ∫ (x : X), EE (∑ i, k i * x i) * ↑(g x)).re = ∫ (x : X), g x * u x
  refine ⟨a.re,(integral_re a).trans ?_⟩
  --> ⊢ RCLike.re (∫ (x : X), FT u x * ∫ (x_1 : X), EE (∑ i, x i * x_1 i) * ↑(g x_1)) = ∫ (x : X), g x * u x
  simp only [b,(FTi h).2,← Complex.ofReal_mul,integral_complex_ofReal]; /-> ⊢ RCLike.re ↑(∫ (x : X), g x * u x) = ∫ (x : X), g x * u x -/ rfl
lemma FTd {u : X → ℝ} (h : Tst u) (j k) : FT (Dk u j) k = (2*π*k j:ℝ)*Complex.I*FT u k := by
  let L : X →L[ℝ] ℝ := -∑ i, k i • ContinuousLinearMap.proj i
  have l (x : X) : -∑ i, k i*x i = L x := by simp [L]
  have d (x : X) : HasFDerivAt (fun x => EE (L x)) _ x := ((Complex.ofRealCLM.hasFDerivAt.comp x (L.hasFDerivAt.const_mul (2*π))).mul_const Complex.I).cexp
  --> d : ∀ (x : X), HasFDerivAt (fun x => EE (L x)) (Complex.exp ((⇑Complex.ofRealCLM ∘ fun y => 2 * π * L y) x * Complex.I) • Complex.I • Complex.ofRealCLM ∘SL ((2 * π) • L)) x
  have e x : fderiv ℝ (fun x => EE (L x)) x (Pi.single j 1) = -((2*π*k j:ℝ)*Complex.I*EE (L x)) := by
    have : L (Pi.single j 1) = -k j := by simp [← l,Pi.single_apply]
    rw [(d x).fderiv]; simp [this,EE]; /-> ⊢ Complex.exp (2 * ↑π * ↑(L x) * Complex.I) * (Complex.I * (2 * ↑π * ↑(k j))) = 2 * ↑π * ↑(k j) * Complex.I * Complex.exp (2 * ↑π * ↑(L x) * Complex.I) -/ ring
  have I {v : X → ℝ} (h : Tst v) {f : X → ℂ} (c : Continuous f) : Integrable fun x => v x • f x := (h.c.smul c).integrable_of_hasCompactSupport h.k.smul_right
  have := integral_smul_fderiv_eq_neg_fderiv_smul_of_integrable (μ := volume) (f := u) (g := fun x => EE (L x)) (v := Pi.single j 1) (I (h.d _) (by fun_prop)) (I h (by simp only [e]; fun_prop)) (I h (by fun_prop)) (fun x _ => h.df x) (fun x _ => (d x).differentiableAt)
  --> this : ∫ (x : X), u x • (fderiv ℝ (fun x => EE (L x)) x) (Pi.single j 1) = -∫ (x : X), (fderiv ℝ u x) (Pi.single j 1) • EE (L x)
  simp only [e,Complex.real_smul,mul_neg,integral_neg,neg_inj] at this
  --> this : ∫ (a : X), ↑(u a) * (↑(2 * π * k j) * Complex.I * EE (L a)) = ∫ (x : X), ↑((fderiv ℝ u x) (Pi.single j 1)) * EE (L x)
  simp only [FT,l,← integral_const_mul,Dk]
  --> ⊢ ∫ (x : X), EE (L x) * ↑((fderiv ℝ u x) (Pi.single j 1)) = ∫ (a : X), ↑(2 * π * k j) * Complex.I * (EE (L a) * ↑(u a))
  convert this.symm using 3 <;> first | rfl | ring
def HI {Ω : Type} [MeasureSpace Ω] (f : Ω → ℝ) (v : ℝ) := Integrable f ∧ ∫ x, f x = v
lemma HI.add {Ω : Type} [MeasureSpace Ω] {f g : Ω → ℝ} {a b} (h : HI f a) (k : HI g b) : HI (fun x => f x+g x) (a+b) := ⟨h.1.add k.1, by rw [integral_add h.1 k.1,h.2,k.2]⟩
lemma HI.mul {Ω : Type} [MeasureSpace Ω] {f : Ω → ℝ} {a} (h : HI f a) (c) : HI (fun x => c*f x) (c*a) := ⟨h.1.const_mul c, by rw [integral_const_mul,h.2]⟩
lemma HI.sum {Ω : Type} [MeasureSpace Ω] {ι : Type} (s : Finset ι) {f : ι → Ω → ℝ} {a : ι → ℝ} (h : ∀ i ∈ s, HI (f i) (a i)) : HI (fun x => ∑ i ∈ s, f i x) (∑ i ∈ s, a i) := …  -- left out, as it's much like another proof
lemma HI.le {Ω : Type} [MeasureSpace Ω] {f g : Ω → ℝ} {a b} (h : HI f a) (k : HI g b) (l : ∀ x, f x ≤ g x) : a ≤ b := h.2 ▸ k.2 ▸ integral_mono h.1 k.1 l
lemma HI.of {Ω : Type} [MeasureSpace Ω] {f : Ω → ℝ} (h : Integrable f) : HI f (∫ x, f x) := ⟨h,rfl⟩
def ga (b k : ℝ) := Real.exp (-(π/b)^2*k^2)
def G1 (f : ℝ → ℝ) (a b c d : ℝ) := f (b-c)-f (a-c)-f (b-d)+f (a-d)
lemma gaF {b} (h : 0 < b) (t : ℝ) : ∫ k, EE (k*t)*ga b k = (b/√π*Real.exp (-(b*t)^2):ℝ) := by
  have := fourierIntegral_gaussian (b := ((π/b)^2:ℝ)) (by rw [Complex.ofReal_re]; positivity) (2*π*t)
  --> this : ∫ (x : ℝ), Complex.exp (Complex.I * (2 * ↑π * ↑t) * ↑x) * Complex.exp (-↑((π / b) ^ 2) * ↑x ^ 2) = (↑π / ↑((π / b) ^ 2)) ^ (1 / 2) * Complex.exp (-(2 * ↑π * ↑t) ^ 2 / (4 * ↑((π / b) ^ 2)))
  have b0 : (b:ℂ) ≠ 0 := mod_cast h.ne'
  refine Eq.trans ?_ (this.trans ?_)
  --> ⊢ ∫ (k : ℝ), EE (k * t) * ↑(ga b k) = ∫ (x : ℝ), Complex.exp (Complex.I * (2 * ↑π * ↑t) * ↑x) * Complex.exp (-↑((π / b) ^ 2) * ↑x ^ 2)
  · congr 1; ext k; unfold EE ga; push_cast; congr 2; /-> k : ℝ  ⊢ 2 * ↑π * (↑k * ↑t) * Complex.I = Complex.I * (2 * ↑π * ↑t) * ↑k -/ ring
  --> ⊢ (↑π / ↑((π / b) ^ 2)) ^ (1 / 2) * Complex.exp (-(2 * ↑π * ↑t) ^ 2 / (4 * ↑((π / b) ^ 2))) = ↑(b / √π * rexp (-(b * t) ^ 2))
  rw [Complex.ofReal_mul]; congr 1
  --> ⊢ (↑π / ↑((π / b) ^ 2)) ^ (1 / 2) = ↑(b / √π)
  · have : b/√π = √(π/(π/b)^2) := by rw [show π/(π/b)^2 = b^2/π by field_simp,Real.sqrt_div (sq_nonneg _),Real.sqrt_sq h.le]
    rw [this,Real.sqrt_eq_rpow,Complex.ofReal_cpow (by positivity)]; /-> ⊢ (↑π / ↑((π / b) ^ 2)) ^ (1 / 2) = ↑(π / (π / b) ^ 2) ^ ↑(1 / 2) -/ simp
  --> ⊢ Complex.exp (-(2 * ↑π * ↑t) ^ 2 / (4 * ↑((π / b) ^ 2))) = ↑(rexp (-(b * t) ^ 2))
  · push_cast; congr 1; field_simp; /-> ⊢ -(2 ^ 2 * ↑t ^ 2) = -(↑t ^ 2 * 4) -/ ring
lemma gaI {b} (h : 0 < b) (p q r s : ℝ) : ∫ y in r..s, ∫ x in p..q, b/√π*Real.exp (-(b*(x-y))^2) = G1 (gf b) p q r s := by
  have e x : HasDerivAt erf (2/√π*Real.exp (-x^2)) x := ((Continuous.integral_hasStrictDerivAt (f := fun t => Real.exp (-t^2)) (by fun_prop) 0 x).hasDerivAt).const_mul _
  have l (x : ℝ) := (hasDerivAt_id' x).const_mul b
  --> l : ∀ (x : ℝ), HasDerivAt (fun y => b * y) (b * 1) x
  have d x : HasDerivAt (fun x => erf (b*x)/2) (b/√π*Real.exp (-(b*x)^2)) x := (((e _).comp x (l x)).div_const 2).congr_deriv (by ring)
  have g x : HasDerivAt (gf b) (erf (b*x)/2) x := ((((hasDerivAt_id' x).mul ((e _).comp x (l x))).div_const 2).add (((l x).pow 2).neg.exp.div_const (2*b*√π))).congr_deriv (by simp; field_simp; /-> x : ℝ  ⊢ erf (b * x) * √π + b * x * 2 * rexp (-(b ^ 2 * x ^ 2)) + -(b * x * 2 * rexp (-(b ^ 2 * x ^ 2))) = erf (b * x) * √π -/ ring)
  have c : Continuous erf := continuous_iff_continuousAt.2 fun x => (e x).continuousAt
  have i y : ∫ x in p..q, b/√π*Real.exp (-(b*(x-y))^2) = erf (b*(q-y))/2-erf (b*(p-y))/2 :=
    intervalIntegral.integral_eq_sub_of_hasDerivAt (fun x _ => (d _).comp_sub_const x y) (by ii)
  simp only [i]
  --> ⊢ ∫ (y : ℝ) in r..s, erf (b * (q - y)) / 2 - erf (b * (p - y)) / 2 = G1 (gf b) p q r s
  rw [intervalIntegral.integral_eq_sub_of_hasDerivAt (f := fun y => gf b (p-y)-gf b (q-y)) (fun y _ => (((g _).comp_const_sub p y).sub ((g _).comp_const_sub q y)).congr_deriv (by ring)) (by ii),G1]; /-> ⊢ gf b (p - s) - gf b (q - s) - (gf b (p - r) - gf b (q - r)) = gf b (q - r) - gf b (p - r) - gf b (q - s) + gf b (p - s) -/ ring
lemma ga1 {b p q r s : ℝ} (h : 0 < b) (pq : p ≤ q) (rs : r ≤ s) :
    let f := fun k : ℝ => ga b k*(∫ x in Set.Ioc p q, EE (k*x))*∫ y in Set.Ioc r s, EE (-(k*y))
    Integrable f ∧ ∫ k, f k = G1 (gf b) p q r s := by
  have i : Integrable fun k => (ga b k:ℂ) := (integrable_exp_neg_mul_sq (by positivity)).ofReal
  have o (p q : ℝ) : Integrable (fun _ => (1:ℂ)) (volume.restrict (Set.Ioc p q)) := integrable_const _
  --> o : ∀ (p q : ℝ), Integrable (fun x => 1) (volume.restrict (Set.Ioc p q))
  have A := swE (swE i (o p q) (fun k x => k*x) (by fun_prop)).1 (o r s) (fun k y => -(k*y)) (by fun_prop)
  --> A : Integrable (fun k => (↑(ga b k) * ∫ (x : ℝ) in Set.Ioc p q, EE (k * x) * 1) * ∫ (x : ℝ) in Set.Ioc r s, EE (-(k * x)) * 1) volume ∧ ∫ (k : ℝ), (↑(ga b k) * ∫ (x : ℝ) in Set.Ioc p q, EE (k * x) * 1) * ∫ (x : ℝ) in Set.Ioc r s, EE (-(k * x)) * 1 = ∫ (x : ℝ) in Set.Ioc r s, 1 * ∫ (k : ℝ), EE (-(k * x)) * (↑(ga b k) * ∫ (x : ℝ) in Set.Ioc p q, EE (k * x) * 1)
  have B (y : ℝ) := (swE (i.bdd_mul (f := fun k => EE (-(k*y))) (c := 1) (Continuous.aestronglyMeasurable (by fun_prop)) (by simp)) (o p q) (fun k x => k*x) (by fun_prop)).2
  --> B : ∀ (y : ℝ), ∫ (k : ℝ), EE (-(k * y)) * ↑(ga b k) * ∫ (x : ℝ) in Set.Ioc p q, EE (k * x) * 1 = ∫ (x : ℝ) in Set.Ioc p q, 1 * ∫ (k : ℝ), EE (k * x) * (EE (-(k * y)) * ↑(ga b k))
  simp only [mul_one,one_mul,← mul_assoc,← aEE,← sub_eq_add_neg,← mul_sub,gaF h] at A B
  --> A : Integrable (fun k => (↑(ga b k) * ∫ (x : ℝ) in Set.Ioc p q, EE (k * x)) * ∫ (x : ℝ) in Set.Ioc r s, EE (-(k * x))) volume ∧ ∫ (k : ℝ), (↑(ga b k) * ∫ (x : ℝ) in Set.Ioc p q, EE (k * x)) * ∫ (x : ℝ) in Set.Ioc r s, EE (-(k * x)) = ∫ (x : ℝ) in Set.Ioc r s, ∫ (k : ℝ), EE (-(k * x)) * ↑(ga b k) * ∫ (x : ℝ) in Set.Ioc p q, EE (k * x)
  --> B : ∀ (y : ℝ), ∫ (k : ℝ), EE (-(k * y)) * ↑(ga b k) * ∫ (x : ℝ) in Set.Ioc p q, EE (k * x) = ∫ (x : ℝ) in Set.Ioc p q, ↑(b / √π * rexp (-(b * (x - y)) ^ 2))
  refine ⟨A.1,A.2.trans ?_⟩
  --> ⊢ ∫ (x : ℝ) in Set.Ioc r s, ∫ (k : ℝ), EE (-(k * x)) * ↑(ga b k) * … = ↑(G1 (gf b) p q r s)
  simp only [B,integral_complex_ofReal,← gaI h,intervalIntegral.integral_of_le pq,intervalIntegral.integral_of_le rs]
def ib (l h : X) : X → ℝ := (Bx l h).indicator fun _ => 1
lemma ibI (l h) {f : X → ℝ} (c : Continuous f) : HI (fun x => ib l h x*f x) (∫ x in Bx l h, f x) := by
  simp only [ib,← Set.indicator_mul_left,one_mul]
  --> ⊢ HI (fun x => (Bx l h).indicator (fun j => f j) x) (∫ (j : X) in Bx l h, f j)
  exact ⟨(integrable_indicator_iff (mBx _ _)).2 (iBx c),integral_indicator (mBx _ _)⟩
lemma ibi (l h) : Integrable (ib l h) := (integrable_indicator_iff (mBx _ _)).2 (iBx continuous_const)
lemma FTb (l h k) : FT (ib l h) k = ∏ i, ∫ x in Set.Ioc (l i) (h i), EE (-(k i*x)) := by
  rw [← integral_fintype_prod_eq_prod,← rBx,← integral_indicator (mBx _ _),FT]
  --> ⊢ ∫ (x : X), EE (-∑ i, k i * x i) * ↑(ib l h x) = ∫ (x : X), (Bx l h).indicator (fun x => ∏ i, EE (-(k i * x i))) x ∂volume
  congr 1; ext x; by_cases e : x ∈ Bx l h <;> simp [ib,e,Fin.sum_univ_three,Fin.prod_univ_three,aEE]; /-> x : X;  e : x ∈ Bx l h  ⊢ EE (-(k 2 * x 2)) * (EE (-(k 1 * x 1)) * EE (-(k 0 * x 0))) = EE (-(k 0 * x 0)) * EE (-(k 1 * x 1)) * EE (-(k 2 * x 2)) -/ ring
def K2 (k : X) := ∑ i, (2*π*k i)^2
def g3a (b : ℝ) (k : X) := Real.exp (-K2 k/(4*b^2))
lemma ga3 {b} {p q r s : X} (h : 0 < b) (pq : p ≤ q) (rs : r ≤ s) :
    HI (fun k => g3a b k*(conj (FT (ib p q) k)*FT (ib r s) k).re) (∏ i, G1 (gf b) (p i) (q i) (r i) (s i)) := by
  let f (i : Fin 3) (k : ℝ) := ga b k*(∫ x in Set.Ioc (p i) (q i), EE (k*x))*∫ y in Set.Ioc (r i) (s i), EE (-(k*y))
  have A i : Integrable (f i) ∧ ∫ k, f i k = _ := ga1 h (pq i) (rs i)
  --> A : ∀ (i : Fin 3), Integrable (f i) volume ∧ ∫ (k : ℝ), f i k = ↑(G1 (gf b) (p i) (q i) (r i) (s i))
  have g k : g3a b k = ∏ i, ga b (k i) := by simp only [g3a,ga,← Real.exp_sum,K2,Fin.sum_univ_three]; congr 1; /-> ⊢ -((2 * π * k 0) ^ 2 + (2 * π * k 1) ^ 2 + (2 * π * k 2) ^ 2) / (4 * b ^ 2) = -(π / b) ^ 2 * k 0 ^ 2 + -(π / b) ^ 2 * k 1 ^ 2 + -(π / b) ^ 2 * k 2 ^ 2 -/ ring
  have e k : g3a b k*(conj (FT (ib p q) k)*FT (ib r s) k).re = (∏ i, f i (k i)).re := by
    rw [← Complex.re_ofReal_mul]; congr 1
    --> ⊢ ↑(g3a b k) * ((starRingEnd ℂ) (FT (ib p q) k) * FT (ib r s) k) = ∏ i, f i (k i)
    simp [f,FTb,g,prod_mul_distrib,← integral_conj,jEE,mul_assoc]
  have i : Integrable fun k : X => ∏ i, f i (k i) := Integrable.fintype_prod fun i => (A i).1
  simp only [e]
  --> ⊢ HI (fun k => (∏ i, f i (k i)).re) (∏ i, G1 (gf b) (p i) (q i) (r i) (s i))
  refine ⟨i.re,(integral_re i).trans ?_⟩
  --> ⊢ RCLike.re (∫ (x : X), ∏ i, f i (x i)) = ∏ i, G1 (gf b) (p i) (q i) (r i) (s i)
  rw [integral_fintype_prod_volume_eq_prod]; simp only [(A _).2,← Complex.ofReal_prod]; /-> ⊢ RCLike.re ↑(∏ i, G1 (gf b) (p i) (q i) (r i) (s i)) = ∏ i, G1 (gf b) (p i) (q i) (r i) (s i) -/ rfl
lemma erfn (x) : erf (-x) = -erf x := …  -- left out, as it's much like another proof
lemma gfn (b d) : gf b (-d) = gf b d := by simp [gf,erfn]
lemma gfl (d : ℝ) : Filter.Tendsto (fun b => gf b d) .atTop (𝓝 (|d|/2)) := by
  wlog h : 0 ≤ d
  --> this : ∀ (d : ℝ), 0 ≤ d → Filter.Tendsto (fun b => gf b d) Filter.atTop (𝓝 (|d| / 2));  h : ¬0 ≤ d
  · simpa [gfn] using this (-d) (by linarith)
  --> h : 0 ≤ d
  rw [abs_of_nonneg h,← add_zero (d/2)]
  --> ⊢ Filter.Tendsto (fun b => gf b d) Filter.atTop (𝓝 (d / 2 + 0))
  refine .add (.div_const ?_ _) (tendsto_bdd_div_atTop_nhds_zero (b := 0) (B := 1) (.of_forall fun _ => (Real.exp_pos _).le) (.of_forall fun _ => by simp [sq_nonneg]) ((Filter.tendsto_id.const_mul_atTop two_pos).atTop_mul_const (by positivity)))
  --> ⊢ Filter.Tendsto (fun b => d * erf (b * d)) Filter.atTop (𝓝 d)
  rcases h.eq_or_lt with rfl | h
  --> h : 0 ≤ 0  ⊢ Filter.Tendsto (fun b => 0 * erf (b * 0)) Filter.atTop (𝓝 0)
  · simp
  --> h : 0 < d
  have := ((intervalIntegral_tendsto_integral_Ioi 0 (integrable_exp_neg_mul_sq one_pos).integrableOn (Filter.tendsto_id.atTop_mul_const h)).const_mul (2/√π)).const_mul d
  --> this : Filter.Tendsto (fun x => d * (2 / √π * ∫ (x : ℝ) in 0..id x * d, rexp (-1 * x ^ 2))) Filter.atTop (𝓝 (d * (2 / √π * ∫ (x : ℝ) in Set.Ioi 0, rexp (-1 * x ^ 2) ∂volume)))
  rw [integral_gaussian_Ioi,show d*(2/√π*(√(π/1)/2)) = d by rw [div_one]; field_simp] at this
  --> this : Filter.Tendsto (fun x => d * (2 / √π * ∫ (x : ℝ) in 0..id x * d, rexp (-1 * x ^ 2))) Filter.atTop (𝓝 d)
  simpa [erf] using this
def Gf (s : ℕ) (d : ℝ) := if s < 10 then gf (gb s) d else |d|/2
lemma green {ι : Type} (S : Finset ι) (l h : ι → X) (lh : ∀ i ∈ S, l i ≤ h i) (c : ι → ℝ) {a m : ℝ} (a0 : 0 ≤ a) (m0 : 0 < m) (w : ℕ → ℝ) (w0 : ∀ s < 11, 0 ≤ w s) (b0 : ∀ s < 10, 0 < gb s)
    (H : ∀ x, 0 ≤ x → 1 ≤ (a*x+m)*(∑ s ∈ range 10, w s*Real.exp (-x/(4*gb s^2))+w 10)) {u : X → ℝ} (hu : Tst u) :
    2*∑ i ∈ S, c i*∫ x in Bx (l i) (h i), u x ≤ a*(∫ x, GS u x)+m*(∫ x, u x^2)+∑ s ∈ range 11, w s*∑ i ∈ S, ∑ j ∈ S, c i*c j*∏ k, G1 (Gf s) (l i k) (h i k) (l j k) (h j k) := by
  let g k := ∑ i ∈ S, c i*FT (ib (l i) (h i)) k
  let Q f := ∑ i ∈ S, ∑ j ∈ S, c i*c j*∏ k, G1 f (l i k) (h i k) (l j k) (h j k)
  have A {b} (hb : 0 < b) : HI (fun k => g3a b k*Complex.normSq (g k)) (Q (gf b)) := by
    convert HI.sum S fun i hi => HI.sum S fun j hj => (ga3 hb (lh i hi) (lh j hj)).mul (c i*c j) using 2 with k
    --> k : X
    --> ⊢ g3a b k * Complex.normSq (g k) = ∑ i ∈ S, ∑ i_1 ∈ S, c i * c i_1 * (g3a b k * ((starRingEnd ℂ) (FT (ib (l i) (h i)) k) * FT (ib (l i_1) (h i_1)) k).re)
    rw [← Complex.ofReal_re (Complex.normSq _),Complex.normSq_eq_conj_mul_self]
    --> ⊢ g3a b k * ((starRingEnd ℂ) (g k) * g k).re = …
    simp only [g,map_sum]; rw [sum_mul_sum]; simp only [Complex.re_sum,mul_sum]
    --> ⊢ ∑ x ∈ S, ∑ i ∈ S, g3a b k * ((starRingEnd ℂ) (↑(c x) * FT (ib (l x) (h x)) k) * (↑(c i) * FT (ib (l i) (h i)) k)).re = …
    congr! 2; /-> x✝¹ : ι;  a✝¹ : x✝¹ ∈ S;  x✝ : ι;  a✝ : x✝ ∈ S  ⊢ g3a b k * ((starRingEnd ℂ) (↑(c x✝¹) * FT (ib (l x✝¹) (h x✝¹)) k) * (↑(c x✝) * FT (ib (l x✝) (h x✝)) k)).re = c x✝¹ * c x✝ * (g3a b k * ((starRingEnd ℂ) (FT (ib (l x✝¹) (h x✝¹)) k) * FT (ib (l x✝) (h x✝)) k).re) -/ simp <;> ring
  have P {u} (hu : Tst u) : HI (fun k => Complex.normSq (FT u k)) (∫ x, u x^2) := by
    simpa only [HI,Complex.mul_conj,Complex.ofReal_re,pow_two] using pars hu hu.i
  have T : HI (fun k => K2 k*Complex.normSq (FT u k)) (∫ x, GS u x) := by
    unfold GS; rw [integral_finset_sum _ fun k _ => (hu.D k).sq.i]
    --> ⊢ HI (fun k => K2 k * Complex.normSq (FT u k)) (∑ i, ∫ (a : X), Dk u i a ^ 2 ∂volume)
    convert HI.sum univ fun k _ => P (hu.D k) using 2
    --> x✝ : X  ⊢ K2 x✝ * Complex.normSq (FT u x✝) = ∑ i, Complex.normSq (FT (Dk u i) x✝)
    simp only [FTd hu,Complex.normSq_mul,Complex.normSq_ofReal,Complex.normSq_I,K2,sum_mul,mul_one,pow_two]
  have L : HI (fun k => (FT u k*conj (g k)).re) (∑ i ∈ S, c i*∫ x in Bx (l i) (h i), u x) := by
    simp only [← (ibI _ _ hu.c).2]
    --> ⊢ HI (fun k => (FT u k * (starRingEnd ℂ) (g k)).re) (∑ x ∈ S, c x * ∫ (x_1 : X), ib (l x) (h x) x_1 * u x_1)
    convert HI.sum S fun i _ => HI.mul (pars hu (ibi (l i) (h i))) (c i) using 2
    --> x✝ : X
    --> ⊢ (FT u x✝ * (starRingEnd ℂ) (g x✝)).re = ∑ i ∈ S, c i * (FT u x✝ * (starRingEnd ℂ) (FT (ib (l i) (h i)) x✝)).re
    simp only [g,map_sum,mul_sum,Complex.re_sum]; congr! 1; /-> x✝ : ι;  a✝ : x✝ ∈ S  ⊢ (FT u x✝¹ * (starRingEnd ℂ) (↑(c x✝) * FT (ib (l x✝) (h x✝)) x✝¹)).re = c x✝ * (FT u x✝¹ * (starRingEnd ℂ) (FT (ib (l x✝) (h x✝)) x✝¹)).re -/ simp <;> ring
  have k0 k : 0 ≤ K2 k := by unfold K2; /-> ⊢ 0 ≤ ∑ i, (2 * π * k i) ^ 2 -/ positivity
  have g0 b k : 0 < g3a b k := Real.exp_pos _
  have g1 b k : ‖g3a b k‖ ≤ 1 := by
    have := k0 k
    --> this : 0 ≤ K2 k
    rw [Real.norm_of_nonneg (g0 b k).le,g3a,Real.exp_le_one_iff,neg_div,neg_nonpos]; /-> ⊢ 0 ≤ K2 k / (4 * b ^ 2) -/ positivity
  have I b := L.1.bdd_mul (f := g3a b) (Continuous.aestronglyMeasurable (by unfold g3a K2; fun_prop)) (.of_forall (g1 b))
  --> I : ∀ (b : ℝ), Integrable (fun x => g3a b x * (FT u x * (starRingEnd ℂ) (g x)).re) volume
  have t1 := tendsto_integral_filter_of_dominated_convergence (l := .atTop) (f := fun k => (FT u k*conj (g k)).re) _ (.of_forall fun b => (I b).1)
    (.of_forall fun b => .of_forall fun k => by rw [norm_mul]; exact mul_le_of_le_one_left (norm_nonneg _) (g1 b k)) L.1.norm (.of_forall fun k => by
      --> k : X
      --> ⊢ Filter.Tendsto (fun n => g3a n k * (FT u k * (starRingEnd ℂ) (g k)).re) Filter.atTop (𝓝 (FT u k * (starRingEnd ℂ) (g k)).re)
      have := (((Filter.tendsto_pow_atTop two_ne_zero).const_mul_atTop (four_pos (α := ℝ))).const_div_atTop (-K2 k)).rexp.mul_const (FT u k*conj (g k)).re
      --> this : Filter.Tendsto (fun x => rexp (-K2 k / (4 * x ^ 2)) * (FT u k * (starRingEnd ℂ) (g k)).re) Filter.atTop (𝓝 (rexp 0 * (FT u k * (starRingEnd ℂ) (g k)).re))
      rwa [Real.exp_zero,one_mul] at this)
  --> t1 : Filter.Tendsto (fun n => ∫ (a : X), g3a n a * (FT u a * (starRingEnd ℂ) (g a)).re) Filter.atTop (𝓝 (∫ (a : X), (FT u a * (starRingEnd ℂ) (g a)).re))
  rw [L.2] at t1
  --> t1 : Filter.Tendsto … Filter.atTop (𝓝 (∑ i ∈ S, c i * ∫ (x : X) in Bx (l i) (h i), u x))
  have t2 : Filter.Tendsto (fun b => Q (gf b)) .atTop (𝓝 (Q (Gf 10))) :=
    tendsto_finset_sum _ fun i _ => tendsto_finset_sum _ fun j _ => .const_mul _ (tendsto_finset_prod _ fun k _ => (((gfl _).sub (gfl _)).sub (gfl _)).add (gfl _))
  show _ ≤ _+∑ s ∈ range 11, w s*Q (Gf s)
  --> ⊢ … ≤ … + ∑ s ∈ range 11, w s * Q (Gf s)
  rw [sum_range_succ,sum_congr rfl (g := fun s => w s*Q (gf (gb s))) fun s hs => by unfold Gf; /-> s : ℕ;  hs : s ∈ range 10  ⊢ (w s * Q fun d => if s < 10 then gf (gb s) d else |d| / 2) = w s * Q (gf (gb s)) -/ simp only [mem_range.1 hs,if_true]]
  --> ⊢ … ≤ … + (∑ s ∈ range 10, w s * Q (gf (gb s)) + w 10 * Q (Gf 10))
  refine le_of_tendsto_of_tendsto (t1.const_mul 2) (((t2.const_mul _).const_add _).const_add _) ((Filter.eventually_gt_atTop 0).mono fun b hb => ?_)
  --> b : ℝ;  hb : 0 < b
  --> ⊢ (fun x => 2 * ∫ (a : X), g3a x a * (FT u a * (starRingEnd ℂ) (g a)).re) b ≤ (fun x => … + (∑ s ∈ range 10, w s * Q (gf (gb s)) + w 10 * Q (gf x))) b
  refine ((HI.of (I b)).mul 2).le (((T.mul a).add ((P hu).mul m)).add ((HI.sum _ fun s hs => (A (b0 s (mem_range.1 hs))).mul (w s)).add ((A hb).mul _))) fun k => ?_
  --> k : X
  --> ⊢ 2 * (g3a b k * (FT u k * (starRingEnd ℂ) (g k)).re) ≤ a * (K2 k * Complex.normSq (FT u k)) + m * Complex.normSq (FT u k) + (∑ i ∈ range 10, w i * (g3a (gb i) k * Complex.normSq (g k)) + w 10 * (g3a b k * Complex.normSq (g k)))
  have H : 1 ≤ (a*K2 k+m)*(∑ s ∈ range 10, w s*g3a (gb s) k+w 10) := H _ (k0 k)
  have s0 : 0 ≤ ∑ s ∈ range 10, w s*g3a (gb s) k := sum_nonneg fun s hs => mul_nonneg (w0 s (by have := mem_range.1 hs; omega)) (g0 _ _).le
  simp only [← mul_assoc,← sum_mul]
  --> ⊢ 2 * g3a b k * (FT u k * (starRingEnd ℂ) (g k)).re ≤ a * K2 k * Complex.normSq (FT u k) + m * Complex.normSq (FT u k) + ((∑ i ∈ range 10, w i * g3a (gb i) k) * Complex.normSq (g k) + w 10 * g3a b k * Complex.normSq (g k))
  generalize ∑ s ∈ range 10, w s*g3a (gb s) k = s at *
  --> s : ℝ;  H : 1 ≤ (a * K2 k + m) * (s + w 10);  s0 : 0 ≤ s  ⊢ … ≤ … + (s * Complex.normSq (g k) + …)
  have d0 : 0 < a*K2 k+m := by have := k0 k; /-> this : 0 ≤ K2 k -/ positivity
  have t := sub_nonneg.2 ((le_abs_self _).trans (g1 b k))
  --> t : 0 ≤ 1 - g3a b k
  generalize FT u k = x, g k = y
  --> x y : ℂ
  --> ⊢ 2 * g3a b k * (x * (starRingEnd ℂ) y).re ≤ a * K2 k * Complex.normSq x + m * Complex.normSq x + (s * Complex.normSq y + w 10 * g3a b k * Complex.normSq y)
  have x0 := Complex.normSq_nonneg x; have y0 := Complex.normSq_nonneg y
  --> x0 : 0 ≤ Complex.normSq x;  y0 : 0 ≤ Complex.normSq y
  have : 2*(x*conj y).re ≤ (a*K2 k+m)*x.normSq+(s+w 10)*y.normSq := by
    generalize a*K2 k+m = d at H d0
    --> d : ℝ;  H : 1 ≤ d * (s + w 10);  d0 : 0 < d
    --> ⊢ 2 * (x * (starRingEnd ℂ) y).re ≤ d * Complex.normSq x + (s + w 10) * Complex.normSq y
    refine le_of_mul_le_mul_left ?_ d0
    --> ⊢ d * (2 * (x * (starRingEnd ℂ) y).re) ≤ d * (d * Complex.normSq x + (s + w 10) * Complex.normSq y)
    have := mul_le_mul_of_nonneg_right H y0
    --> this : 1 * Complex.normSq y ≤ d * (s + w 10) * Complex.normSq y
    simp [Complex.normSq_apply] at this ⊢
    --> this : y.re * y.re + y.im * y.im ≤ d * (s + w 10) * (y.re * y.re + y.im * y.im)
    --> ⊢ d * (2 * (x.re * y.re + x.im * y.im)) ≤ d * (d * (x.re * x.re + x.im * x.im) + (s + w 10) * (y.re * y.re + y.im * y.im))
    linarith [sq_nonneg (d*x.re-y.re),sq_nonneg (d*x.im-y.im)]
  linarith [mul_le_mul_of_nonneg_left this (g0 b k).le,mul_nonneg t (mul_nonneg d0.le x0),mul_nonneg t (mul_nonneg s0 y0)]
end
noncomputable section
open Finset Numerics MeasureTheory
def mir (x : X) : X := fun k => if k = 2 then -x k else x k
@[simp] lemma mm (x) : mir (mir x) = x := by ext k; unfold mir; /-> k : Fin 3  ⊢ (if k = 2 then -if k = 2 then -x k else x k else if k = 2 then -x k else x k) = x k -/ split_ifs <;> simp
lemma smir : ContDiff ℝ (⊤:ℕ∞) mir := contDiff_pi.2 fun k => by unfold mir; /-> ⊢ ContDiff ℝ ↑⊤ fun x => if k = 2 then -x k else x k -/ split_ifs <;> fun_prop
def mirH : X ≃ₜ X := ⟨⟨mir,mir,mm,mm⟩,smir.continuous,smir.continuous⟩
lemma mpm : MeasurePreserving mir := volume_preserving_pi (f := fun (k : Fin 3) (t : ℝ) => if k = 2 then -t else t) fun k => by
  --> ⊢ MeasurePreserving (fun t => if k = 2 then -t else t) volume volume
  split_ifs; /-> h✝ : k = 2  ⊢ MeasurePreserving (fun t => -t) volume volume -/ exacts [Measure.measurePreserving_neg _,.id _]
lemma HI.mi {f : X → ℝ} {a} (h : HI f a) : HI (fun x => f (mir x)) a := ⟨mpm.integrable_comp_of_integrable h.1,(mpm.integral_comp mirH.measurableEmbedding f).trans h.2⟩
lemma Dkm {u : X → ℝ} (hu : Tst u) (k x) : Dk (fun x => u (mir x)) k x = (if k = 2 then -1 else 1)*Dk u k (mir x) := by
  have a := (hu.df.comp (smir.differentiable (by simp)) x).hasFDerivAt.hasLineDerivAt (Pi.single k 1)
  --> a : HasLineDerivAt ℝ (u ∘ mir) ((fderiv ℝ (u ∘ mir) x) (Pi.single k 1)) x (Pi.single k 1)
  have b := (hu.df (mir x)).hasFDerivAt.hasLineDerivAt ((if k = 2 then -1 else 1:ℝ) • Pi.single k 1)
  --> b : HasLineDerivAt ℝ u ((fderiv ℝ u (mir x)) ((if k = 2 then -1 else 1) • Pi.single k 1)) (mir x) ((if k = 2 then -1 else 1) • Pi.single k 1)
  have e (t : ℝ) : mir x+t • (if k = 2 then -1 else 1:ℝ) • Pi.single k 1 = mir (x+t • Pi.single k 1) := by
    ext j; /-> j : Fin 3  ⊢ (mir x + t • (if k = 2 then -1 else 1) • Pi.single k 1) j = mir (x + t • Pi.single k 1) j -/ fin_cases k <;> fin_cases j <;> simp [mir,add_comm]
  simp only [HasLineDerivAt,e,map_smul] at b
  --> b : HasDerivAt (fun t => u (mir (x + t • Pi.single k 1))) ((if k = 2 then -1 else 1) • (fderiv ℝ u (mir x)) (Pi.single k 1)) 0
  exact HasDerivAt.unique a b
lemma rrm (a e x) : rr a e (mir x) = rr a e x := by simp [rr,rh,mir,nr]
lemma Rom (a x) : Ro a (mir x) = Ro a x := rrm ..
lemma UUm (x) : UU (mir x) = UU x := by simp only [UU,Rom]
lemma QQm (F : Facts) (x) : QQ (mir x) = QQ x := by
  have : WU (mir x) = WU x := by
    unfold WU WT
    --> ⊢ ∑ a ∈ range 3, ∑ j ∈ range 9, wc a * cj j * ((fun a j => TH a j (mir x)) a j * Phi a j (mir x) / Ro a (mir x) - (fun a j => TH a j (mir x)) a j ^ 2 / 2 / Ro a (mir x) ^ 2 / UU (mir x)) = ∑ a ∈ range 3, ∑ j ∈ range 9, wc a * cj j * ((fun a j => TH a j x) a j * Phi a j x / Ro a x - (fun a j => TH a j x) a j ^ 2 / 2 / Ro a x ^ 2 / UU x)
    refine sum_congr rfl fun a ha => sum_congr rfl fun j hj => ?_
    --> a : ℕ;  ha : a ∈ range 3;  j : ℕ;  hj : j ∈ range 9
    --> ⊢ wc a * cj j * ((fun a j => TH a j (mir x)) a j * Phi a j (mir x) / Ro a (mir x) - (fun a j => TH a j (mir x)) a j ^ 2 / 2 / Ro a (mir x) ^ 2 / UU (mir x)) = wc a * cj j * ((fun a j => TH a j x) a j * Phi a j x / Ro a x - (fun a j => TH a j x) a j ^ 2 / 2 / Ro a x ^ 2 / UU x)
    have : Phi a j (mir x) = Phi a j x := by
      unfold Phi; rw [← sum_range_reflect]
      --> ⊢ ∑ j_1 ∈ range (pn a j), om a j (pn a j - 1 - j_1) * Kt a (mir x) (YY a j (pn a j - 1 - j_1)) ^ nj j = ∑ m ∈ range (pn a j), om a j m * Kt a x (YY a j m) ^ nj j
      refine sum_congr rfl fun m hm => ?_
      --> m : ℕ;  hm : m ∈ range (pn a j)
      --> ⊢ om a j (pn a j - 1 - m) * Kt a (mir x) (YY a j (pn a j - 1 - m)) ^ nj j = om a j m * Kt a x (YY a j m) ^ nj j
      obtain ⟨-,o,y⟩ := F.2.2.2.1 a (mem_range.1 ha) j (mem_range.1 hj) m (mem_range.1 hm)
      --> o : om a j (pn a j - 1 - m) = om a j m
      --> y : ∀ k < 3, py a j (pn a j - 1 - m) k = if k = 2 then -py a j m k else py a j m k
      have : YY a j (pn a j-1-m) = mir (YY a j m) := by ext k; rw [YY,y k k.2]; /-> k : Fin 3  ⊢ (if ↑k = 2 then -py a j m ↑k else py a j m ↑k) = mir (YY a j m) k -/ fin_cases k <;> simp [mir,YY]
      rw [o,this,Kt,Kt,Rom,Rom]; congr 4; simp [ds,mir]; /-> ⊢ (-x 2 + YY a j m 2) ^ 2 = (x 2 - YY a j m 2) ^ 2 -/ ring
    simp only [TH,this,Rom,UUm]
  have g d : GU d (mir x)^2 = GU d x^2 := by simp only [GU,Rom]; /-> ⊢ (∑ x_1 ∈ range 3, wc x_1 * (1 / Ro x_1 x * (1 / Ro x_1 x) * (1 / Ro x_1 x) * (mir x d - nr x_1 ↑d))) ^ 2 = (∑ a ∈ range 3, wc a * (1 / Ro a x * (1 / Ro a x) * (1 / Ro a x) * (x d - nr a ↑d))) ^ 2 -/ fin_cases d <;> simp [mir,nr]
  simp only [QQ,this,rrm,UUm,div_pow,g]
def sg (p : ℕ) : ℝ := if p = 0 then 1 else -1
lemma sg2 (p) : sg p*sg p = 1 := by unfold sg; split_ifs <;> simp
def bk (p k : ℕ) (y : ℕ → ℝ) := ∑ i ∈ range (sz p 0), qq p i*uu p i k*y i
lemma grs (p i j) (a : ln 2 (nl-1-ilo p j 2) = -lo p j 2) (b : ln 2 (nl-1-ihi p j 2) = -hi p j 2) : gr p i j = ∑ s ∈ range 11, gw p s*(G1 (Gf s) (lo p i 0) (hi p i 0) (lo p j 0) (hi p j 0)*G1 (Gf s) (lo p i 1) (hi p i 1) (lo p j 1) (hi p j 1)*(G1 (Gf s) (lo p i 2) (hi p i 2) (lo p j 2) (hi p j 2)+sg p*G1 (Gf s) (lo p i 2) (hi p i 2) (-hi p j 2) (-lo p j 2))) := by
  rw [← a,← b]; unfold gr sg; /-> ⊢ ∑ s ∈ range 11, gw p s * (g2 p i j 0 s * g2 p i j 1 s * if p = 0 then g2 p i j 2 s + g3 p i j s else g2 p i j 2 s - g3 p i j s) = ∑ s ∈ range 11, gw p s * (… * (… + (if p = 0 then 1 else -1) * G1 (Gf s) (lo p i 2) (hi p i 2) (ln 2 (nl - 1 - ihi p j 2)) (ln 2 (nl - 1 - ilo p j 2)))) -/ split_ifs <;> simp only [one_mul,neg_mul,← sub_eq_add_neg] <;> rfl
lemma Gfs (s a b) : Gf s (a-b) = Gf s (b-a) := by rw [← neg_sub]; /-> ⊢ Gf s (-(b - a)) = Gf s (b - a) -/ simp only [Gf,gfn,abs_neg]
lemma G1s (s a b c d) : G1 (Gf s) a b c d = G1 (Gf s) c d a b := by unfold G1; rw [Gfs s b c,Gfs s a c,Gfs s b d,Gfs s a d]; /-> ⊢ Gf s (c - b) - Gf s (c - a) - Gf s (d - b) + Gf s (d - a) = Gf s (d - a) - Gf s (c - a) - Gf s (d - b) + Gf s (c - b) -/ ring
lemma G1n (s a b c d) : G1 (Gf s) (-a) (-b) c d = G1 (Gf s) b a (-d) (-c) := by rw [G1s]; unfold G1; /-> ⊢ Gf s (d - -a) - Gf s (c - -a) - Gf s (d - -b) + Gf s (c - -b) = Gf s (a - -d) - Gf s (b - -d) - Gf s (a - -c) + Gf s (b - -c) -/ ring_nf
lemma gram (s t : Finset ℕ) (q z : ℕ → ℝ) (u : ℕ → ℕ → ℝ) : ∑ k ∈ t, ∑ l ∈ t, z k*(∑ i ∈ s, q i*u i k*u i l)*z l = ∑ i ∈ s, q i*(∑ k ∈ t, u i k*z k)^2 := by
  simp only [pow_two,mul_sum,sum_mul]; symm; rw [sum_comm]; refine sum_congr rfl fun _ _ => ?_; rw [sum_comm]; congr! 2; /-> x✝³ : ℕ;  x✝² : x✝³ ∈ t;  x✝¹ : ℕ;  a✝¹ : x✝¹ ∈ t;  x✝ : ℕ;  a✝ : x✝ ∈ s  ⊢ q x✝ * (u x✝ x✝¹ * z x✝¹ * (u x✝ x✝³ * z x✝³)) = z x✝³ * (q x✝ * u x✝ x✝³ * u x✝ x✝¹) * z x✝¹ -/ ring
section
variable (F : Facts) {p : ℕ} (hp : p < 2)
include F hp
lemma wood (y : ℕ → ℝ) : ∃ c : ℕ → ℝ, ∑ i ∈ range (sz p 0), qq p i*y i^2+∑ i ∈ range (sz p 0), ∑ j ∈ range (sz p 0), c i*gr p i j*c j ≤ 2*∑ i ∈ range (sz p 0), c i*y i+∑ k ∈ range (sz p 3), bk p k y^2/dd p k := by
  obtain ⟨-,-,-,-,-,-,-,-,-,-,A,-,-,-,D,S,M,-⟩ := F
  --> A : ∀ p < 2, ∀ i < sz p 0, 0 < qq p i ∧ 0 < kk p i ∧ 0 < ns p i ∧ 0 ≤ lo p i 2 ∧ ln 2 (nl - 1 - ilo p i 2) = -lo p i 2 ∧ ln 2 (nl - 1 - ihi p i 2) = -hi p i 2 ∧ qq p i * vol p i * ↑(ns p i) ^ 3 < 1000000000000 ∧ ∀ k < 3, lo p i k < hi p i k ∧ kk p i * (hi p i k - lo p i k) < Real.pi
  --> D : ∀ p < 2, ∀ k < sz p 3, 0 < dd p k
  --> S : ∀ p < 2, psd (sz p 3) fun k l => ∑ i ∈ range (sz p 0), qq p i * uu p i k * uu p i l + if k = l then 1 - dd p k else 0
  --> M : ∀ p < 2, psd (sz p 0) fun i j => if j < i then 2 * mat p i j else if i = j then mat p i j else 0
  replace A := A p hp; replace D := D p hp; replace S := S p hp; replace M := M p hp
  --> A : ∀ i < sz p 0, 0 < qq p i ∧ 0 < kk p i ∧ 0 < ns p i ∧ 0 ≤ lo p i 2 ∧ ln 2 (nl - 1 - ilo p i 2) = -lo p i 2 ∧ ln 2 (nl - 1 - ihi p i 2) = -hi p i 2 ∧ qq p i * vol p i * ↑(ns p i) ^ 3 < 1000000000000 ∧ ∀ k < 3, lo p i k < hi p i k ∧ kk p i * (hi p i k - lo p i k) < Real.pi
  --> D : ∀ k < sz p 3, 0 < dd p k
  --> S : psd (sz p 3) fun k l => ∑ i ∈ range (sz p 0), qq p i * uu p i k * uu p i l + if k = l then 1 - dd p k else 0
  --> M : psd (sz p 0) fun i j => if j < i then 2 * mat p i j else if i = j then mat p i j else 0
  let s k l := ∑ i ∈ range (sz p 0), qq p i*uu p i k*uu p i l
  have S' (z : ℕ → ℝ) : ∑ k ∈ range (sz p 3), z k*dd p k*z k ≤ ∑ k ∈ range (sz p 3), z k*(z k+∑ l ∈ range (sz p 3), s k l*z l) := by
    rw [← sub_nonneg,← sum_sub_distrib]; refine (S z).trans_eq (sum_congr rfl fun k hk => ?_)
    --> k : ℕ;  hk : k ∈ range (sz p 3)
    --> ⊢ ∑ j ∈ range (sz p 3), z k * (fun k l => ∑ i ∈ range (sz p 0), qq p i * uu p i k * uu p i l + if k = l then 1 - dd p k else 0) k j * z j = … - z k * dd p k * z k
    simp only [mul_add,add_mul,sum_add_distrib,mul_ite,ite_mul,mul_zero,zero_mul,sum_ite_eq,hk,if_true,mul_assoc (z k),← mul_sum,s]; /-> ⊢ z k * ∑ i ∈ range (sz p 3), (∑ i_1 ∈ range (sz p 0), qq p i_1 * uu p i_1 k * uu p i_1 i) * z i + z k * ((1 - dd p k) * z k) = z k * z k + z k * ∑ x ∈ range (sz p 3), (∑ i ∈ range (sz p 0), qq p i * uu p i k * uu p i x) * z x - z k * (dd p k * z k) -/ ring
  let ex (z : Fin (sz p 3) → ℝ) k := if h : k < sz p 3 then z ⟨k,h⟩ else 0
  let L := Matrix.mulVecLin (1+Matrix.of fun k l : Fin (sz p 3) => s k l)
  have Le z k : L z k = ex z k+∑ l ∈ range (sz p 3), s k l*ex z l := by simp [L,ex,sum_range,Matrix.mulVec,dotProduct]
  have : Function.Injective L := (injective_iff_map_eq_zero L).2 fun z h => by
    --> z : Fin (sz p 3) → ℝ;  h : L z = 0  ⊢ z = 0
    have := S' (ex z)
    --> this : ∑ k ∈ range (sz p 3), ex z k * dd p k * ex z k ≤ ∑ k ∈ range (sz p 3), ex z k * (ex z k + ∑ l ∈ range (sz p 3), s k l * ex z l)
    rw [sum_range,sum_range] at this; simp only [← Le,h] at this; simp [ex] at this
    --> this : ∑ x, z x * dd p ↑x * z x ≤ 0
    ext k
    --> k : Fin (sz p 3)  ⊢ z k = 0 k
    have := (single_le_sum (f := fun k => z k*dd p k*z k) (fun k _ => by nlinarith [D k k.2,sq_nonneg (z k)]) (mem_univ k)).trans this
    --> this : z k * dd p ↑k * z k ≤ 0
    by_contra n; /-> n : ¬z k = 0 k  ⊢ False -/ nlinarith [mul_pos (mul_self_pos.2 (show z k ≠ 0 from n)) (D k k.2)]
  obtain ⟨z,hz⟩ : ∃ z : ℕ → ℝ, ∀ k ∈ range (sz p 3), z k+∑ l ∈ range (sz p 3), s k l*z l = bk p k y := by
    obtain ⟨z,h⟩ := LinearMap.injective_iff_surjective.1 this fun k => bk p k y
    --> z : Fin (sz p 3) → ℝ;  h : L z = fun k => bk p (↑k) y
    exact ⟨ex z,fun k hk => (Le z ⟨k,mem_range.1 hk⟩).symm.trans (congrFun h _)⟩
  obtain ⟨c,hc⟩ : ∃ c : ℕ → ℝ, ∀ i, c i = qq p i*(y i-∑ k ∈ range (sz p 3), uu p i k*z k) := ⟨_,fun _ => rfl⟩
  use c
  --> ⊢ ∑ i ∈ range (sz p 0), qq p i * y i ^ 2 + ∑ i ∈ range (sz p 0), ∑ j ∈ range (sz p 0), c i * gr p i j * c j ≤ 2 * ∑ i ∈ range (sz p 0), c i * y i + ∑ k ∈ range (sz p 3), bk p k y ^ 2 / dd p k
  have uc k (hk : k ∈ range (sz p 3)) : ∑ i ∈ range (sz p 0), uu p i k*c i = z k := by
    rw [eq_sub_of_add_eq (hz k hk)]; simp only [hc,bk,s,mul_sub,sum_sub_distrib,mul_sum,sum_mul]
    --> ⊢ ∑ x ∈ range (sz p 0), uu p x k * (qq p x * y x) - ∑ x ∈ range (sz p 0), ∑ i ∈ range (sz p 3), uu p x k * (qq p x * (uu p x i * z i)) = ∑ i ∈ range (sz p 0), qq p i * uu p i k * y i - ∑ x ∈ range (sz p 3), ∑ i ∈ range (sz p 0), qq p i * uu p i k * uu p i x * z x
    rw [sum_comm]; /-> ⊢ … - ∑ y ∈ range (sz p 3), ∑ x ∈ range (sz p 0), uu p x k * (qq p x * (uu p x y * z y)) = … -/ simp only [mul_assoc,mul_left_comm]
  have m : 0 ≤ ∑ i ∈ range (sz p 0), ∑ j ∈ range (sz p 0), c i*mat p i j*c j := by
    have a := M c; have b := M c; rw [sum_comm] at b
    --> b : 0 ≤ ∑ y ∈ range (sz p 0), ∑ x ∈ range (sz p 0), c x * (fun i j => if j < i then 2 * mat p i j else if i = j then mat p i j else 0) x y * c y
    refine nonneg_of_mul_nonneg_right ((add_nonneg a b).trans_eq ?_) two_pos
    --> ⊢ ∑ i ∈ range (sz p 0), ∑ j ∈ range (sz p 0), c i * (fun i j => if j < i then 2 * mat p i j else if i = j then mat p i j else 0) i j * c j + ∑ y ∈ range (sz p 0), ∑ x ∈ range (sz p 0), c x * (fun i j => if j < i then 2 * mat p i j else if i = j then mat p i j else 0) x y * c y = 2 * …
    simp only [← sum_add_distrib,mul_sum]
    --> ⊢ ∑ x ∈ range (sz p 0), ∑ x_1 ∈ range (sz p 0), ((c x * if x_1 < x then 2 * mat p x x_1 else if x = x_1 then mat p x x_1 else 0) * c x_1 + (c x_1 * if x < x_1 then 2 * mat p x_1 x else if x_1 = x then mat p x_1 x else 0) * c x) = ∑ x ∈ range (sz p 0), ∑ i ∈ range (sz p 0), 2 * (c x * mat p x i * c i)
    refine sum_congr rfl fun i hi => sum_congr rfl fun j hj => ?_
    --> i : ℕ;  hi : i ∈ range (sz p 0);  j : ℕ;  hj : j ∈ range (sz p 0)
    --> ⊢ (c i * if j < i then 2 * mat p i j else if i = j then mat p i j else 0) * c j + (c j * if i < j then 2 * mat p j i else if j = i then mat p j i else 0) * c i = 2 * (c i * mat p i j * c j)
    obtain ⟨-,-,-,-,a,b,-⟩ := A i (mem_range.1 hi)
    --> a : ln 2 (nl - 1 - ilo p i 2) = -lo p i 2;  b : ln 2 (nl - 1 - ihi p i 2) = -Numerics.hi p i 2
    obtain ⟨-,-,-,-,a',b',-⟩ := A j (mem_range.1 hj)
    --> a' : ln 2 (nl - 1 - ilo p j 2) = -lo p j 2;  b' : ln 2 (nl - 1 - ihi p j 2) = -Numerics.hi p j 2
    have : mat p j i = mat p i j := by
      have : gr p j i = gr p i j := by rw [grs _ _ _ a b,grs _ _ _ a' b']; simp only [G1s _ (lo p j _) _ (lo p i _),G1s _ (lo p j _) _ (-Numerics.hi p i _),G1n]
      by_cases e : i = j
      --> e : i = j
      · rw [e]
      --> e : ¬i = j
      · simp [mat,this,e,Ne.symm e,mul_comm]
    rw [this]; /-> ⊢ … + (c j * if i < j then 2 * mat p i j else if j = i then mat p i j else 0) * c i = 2 * (c i * mat p i j * c j) -/ split_ifs <;> first | omega | ring1
  have g := gram (range (sz p 3)) (range (sz p 0)) (fun _ => 1) c fun k i => uu p i k
  --> g : ∑ k ∈ range (sz p 0), ∑ l ∈ range (sz p 0), (c k * ∑ i ∈ range (sz p 3), 1 * uu p k i * uu p l i) * c l = ∑ i ∈ range (sz p 3), 1 * (∑ k ∈ range (sz p 0), uu p k i * c k) ^ 2
  simp only [one_mul] at g
  --> g : ∑ x ∈ range (sz p 0), ∑ x_1 ∈ range (sz p 0), (c x * ∑ x_2 ∈ range (sz p 3), uu p x x_2 * uu p x_1 x_2) * c x_1 = ∑ x ∈ range (sz p 3), (∑ k ∈ range (sz p 0), uu p k x * c k) ^ 2
  simp only [mat,mul_sub,sub_mul,mul_add,add_mul,sum_sub_distrib,sum_add_distrib,g] at m
  --> m : 0 ≤ ∑ x ∈ range (sz p 0), ∑ x_1 ∈ range (sz p 0), (c x * if x = x_1 then 1 / qq p x else 0) * c x_1 + ∑ x ∈ range (sz p 3), (∑ k ∈ range (sz p 0), uu p k x * c k) ^ 2 - ∑ x ∈ range (sz p 0), ∑ x_1 ∈ range (sz p 0), c x * gr p x x_1 * c x_1
  have e : ∑ i ∈ range (sz p 0), (qq p i*y i^2+∑ j ∈ range (sz p 0), c i*(if i = j then 1/qq p i else 0)*c j) = ∑ i ∈ range (sz p 0), (2*(c i*y i)+(qq p i*y i-c i)*∑ k ∈ range (sz p 3), uu p i k*z k) := sum_congr rfl fun i hi => by
    --> i : ℕ;  hi : i ∈ range (sz p 0)
    --> ⊢ qq p i * y i ^ 2 + ∑ j ∈ range (sz p 0), (c i * if i = j then 1 / qq p i else 0) * c j = 2 * (c i * y i) + (qq p i * y i - c i) * ∑ k ∈ range (sz p 3), uu p i k * z k
    have := (A i (mem_range.1 hi)).1
    --> this : 0 < qq p i
    simp only [mul_ite,ite_mul,mul_zero,zero_mul,sum_ite_eq,hi,if_true,hc]; field_simp; /-> ⊢ y i ^ 2 + (y i - ∑ x ∈ range (sz p 3), uu p i x * z x) ^ 2 = y i * (y i - ∑ x ∈ range (sz p 3), uu p i x * z x) * 2 + (∑ x ∈ range (sz p 3), uu p i x * z x) * (y i - (y i - ∑ x ∈ range (sz p 3), uu p i x * z x)) -/ ring
  have f : ∑ i ∈ range (sz p 0), (qq p i*y i-c i)*∑ k ∈ range (sz p 3), uu p i k*z k = ∑ k ∈ range (sz p 3), (z k*bk p k y-(∑ i ∈ range (sz p 0), uu p i k*c i)^2) := by
    simp only [mul_sum]; rw [sum_comm]; refine sum_congr rfl fun k hk => ?_
    --> k : ℕ;  hk : k ∈ range (sz p 3)
    --> ⊢ ∑ x ∈ range (sz p 0), (qq p x * y x - c x) * (uu p x k * z k) = z k * bk p k y - …
    rw [pow_two]; nth_rw 1 [uc k hk]; simp only [bk,mul_sum,← sum_sub_distrib]; congr! 1; /-> a✝ : x✝ ∈ range (sz p 0)  ⊢ (qq p x✝ * y x✝ - c x✝) * (uu p x✝ k * z k) = z k * (qq p x✝ * uu p x✝ k * y x✝) - z k * (uu p x✝ k * c x✝) -/ ring
  have a := (S' z).trans_eq (sum_congr rfl fun k hk => congrArg (z k*·) (hz k hk))
  --> a : ∑ k ∈ range (sz p 3), z k * dd p k * z k ≤ ∑ k ∈ range (sz p 3), z k * bk p k y
  have b : ∑ k ∈ range (sz p 3), (2*(z k*bk p k y)-z k*dd p k*z k) ≤ ∑ k ∈ range (sz p 3), bk p k y^2/dd p k := sum_le_sum fun k hk => by
    --> k : ℕ;  hk : k ∈ range (sz p 3)  ⊢ 2 * (z k * bk p k y) - z k * dd p k * z k ≤ bk p k y ^ 2 / dd p k
    rw [le_div_iff₀ (D k (mem_range.1 hk))]; /-> ⊢ (2 * (z k * bk p k y) - z k * dd p k * z k) * dd p k ≤ bk p k y ^ 2 -/ linarith [sq_nonneg (bk p k y-z k*dd p k)]
  simp only [sum_add_distrib,sum_sub_distrib,← mul_sum] at e f b a
  --> e : ∑ x ∈ range (sz p 0), qq p x * y x ^ 2 + ∑ x ∈ range (sz p 0), ∑ j ∈ range (sz p 0), (c x * if x = j then 1 / qq p x else 0) * c j = 2 * ∑ i ∈ range (sz p 0), c i * y i + ∑ x ∈ range (sz p 0), (qq p x * y x - c x) * ∑ k ∈ range (sz p 3), uu p x k * z k
  --> f : … = ∑ x ∈ range (sz p 3), z x * bk p x y - ∑ x ∈ range (sz p 3), (∑ i ∈ range (sz p 0), uu p i x * c i) ^ 2
  --> b : 2 * ∑ i ∈ range (sz p 3), z i * bk p i y - ∑ x ∈ range (sz p 3), z x * dd p x * z x ≤ …
  linarith
lemma sector {u : X → ℝ} (hu : Tst u) (hm : ∀ x, u (mir x) = sg p*u x) : ∫ x, QQ x*u x^2 ≤ 0.4992*(∫ x, GS u x)+par 2*(∫ x, u x^2)+2*∑ k ∈ range (sz p 3), bk p k (fun i => ∫ x in BB p i, u x)^2/dd p k := by
  obtain ⟨⟨-,-,m0,-⟩,-,-,-,-,b0,E,G,-,-,A,-⟩ := id F
  --> m0 : 0 < par 2;  b0 : ∀ s < 10, 0 < gb s
  --> E : ∀ p < 2, 0 < eta p ∧ eta p < 0.9 ∧ (∀ s < 11, 0 ≤ gw p s) ∧ 1 ≤ ((0.9984 - eta p) / 2 * gx 200000 + par 2) * gw p 10
  --> G : ∀ p < 2, ∀ i < 200000, 1 ≤ ((0.9984 - eta p) / 2 * gx i + par 2) * (∑ s ∈ range 10, gw p s * Real.exp (-gx (i + 1) / (4 * gb s ^ 2)) + gw p 10)
  --> A : ∀ p < 2, ∀ i < sz p 0, 0 < qq p i ∧ 0 < kk p i ∧ 0 < ns p i ∧ 0 ≤ lo p i 2 ∧ ln 2 (nl - 1 - ilo p i 2) = -lo p i 2 ∧ ln 2 (nl - 1 - ihi p i 2) = -hi p i 2 ∧ qq p i * vol p i * ↑(ns p i) ^ 3 < 1000000000000 ∧ ∀ k < 3, lo p i k < hi p i k ∧ kk p i * (hi p i k - lo p i k) < Real.pi
  obtain ⟨e0,e1,w0,E⟩ := E p hp
  --> e0 : 0 < eta p;  e1 : eta p < 0.9;  w0 : ∀ s < 11, 0 ≤ gw p s
  --> E : 1 ≤ ((0.9984 - eta p) / 2 * gx 200000 + par 2) * gw p 10
  replace A i h := A p hp i (mem_range.1 h)
  --> A : ∀ i ∈ range (sz p 0), …
  obtain ⟨c,hc⟩ := wood F hp fun i => ∫ x in BB p i, u x
  --> c : ℕ → ℝ
  --> hc : ∑ i ∈ range (sz p 0), qq p i * (∫ (x : X) in BB p i, u x) ^ 2 + ∑ i ∈ range (sz p 0), ∑ j ∈ range (sz p 0), c i * gr p i j * c j ≤ (2 * ∑ i ∈ range (sz p 0), c i * ∫ (x : X) in BB p i, u x) + ∑ k ∈ range (sz p 3), (bk p k fun i => ∫ (x : X) in BB p i, u x) ^ 2 / dd p k
  have a0 : 0 ≤ (0.9984-eta p)/2 := by linarith
  let l (i : ℕ × Bool) : X := fun k => if i.2 ∧ k = 2 then -hi p i.1 k else lo p i.1 k
  let h (i : ℕ × Bool) : X := fun k => if i.2 ∧ k = 2 then -lo p i.1 k else hi p i.1 k
  have g := green (range (sz p 0) ×ˢ univ) l h (fun i hi k => by
      --> i : ℕ × Bool;  hi : i ∈ range (sz p 0) ×ˢ univ;  k : Fin 3  ⊢ l i k ≤ h i k
      have := ((A _ (mem_product.1 hi).1).2.2.2.2.2.2.2 k k.2).1
      --> this : lo p i.1 ↑k < Numerics.hi p i.1 ↑k
      simp only [l,h]; split_ifs <;> linarith) (fun i => if i.2 then sg p*c i.1 else c i.1) a0 m0 (gw p) w0 b0 (fun x x0 => by
    --> x : ℝ;  x0 : 0 ≤ x
    --> ⊢ 1 ≤ ((0.9984 - eta p) / 2 * x + par 2) * (∑ s ∈ range 10, gw p s * Real.exp (-x / (4 * gb s ^ 2)) + gw p 10)
    have s0 x : 0 ≤ ∑ s ∈ range 10, gw p s*Real.exp (-x/(4*gb s^2)) := sum_nonneg fun s hs => mul_nonneg (w0 s (by have := mem_range.1 hs; omega)) (Real.exp_pos _).le
    have w := w0 10 (by simp)
    --> w : 0 ≤ gw p 10
    by_contra n
    --> n : ¬1 ≤ ((0.9984 - eta p) / 2 * x + par 2) * (∑ s ∈ range 10, gw p s * Real.exp (-x / (4 * gb s ^ 2)) + gw p 10)
    --> ⊢ False
    have : ∀ i, i ≤ 200000 → gx i ≤ x := by
      intro i; induction i with
      --> ⊢ 0 ≤ 200000 → gx 0 ≤ x
      | zero => simpa [gx]
      | succ i ih =>
        --> i : ℕ;  ih : i ≤ 200000 → gx i ≤ x  ⊢ i + 1 ≤ 200000 → gx (i + 1) ≤ x
        intro hi; by_contra k; have := ih (by omega); have := (not_le.1 k).le
        --> hi : i + 1 ≤ 200000;  k : ¬gx (i + 1) ≤ x;  this✝ : gx i ≤ x;  this : x ≤ gx (i + 1)  ⊢ False
        refine n ((G p hp i hi).trans (mul_le_mul (by gcongr) ?_ (add_nonneg (s0 _) w) (by positivity)))
        --> ⊢ ∑ s ∈ range 10, gw p s * Real.exp (-gx (i + 1) / (4 * gb s ^ 2)) + gw p 10 ≤ ∑ s ∈ range 10, gw p s * Real.exp (-x / (4 * gb s ^ 2)) + gw p 10
        gcongr with s hs; /-> s : ℕ;  hs : s ∈ range 10  ⊢ 0 ≤ gw p s -/ exact w0 s (by have := mem_range.1 hs; /-> this : s < 10  ⊢ s < 11 -/ omega)
    have := this _ le_rfl
    --> this : gx 200000 ≤ x
    exact n (E.trans (mul_le_mul (by gcongr) (le_add_of_nonneg_left (s0 _)) w (by positivity)))) hu
  --> g : 2 * ∑ i ∈ range (sz p 0) ×ˢ univ, (if i.2 = true then sg p * c i.1 else c i.1) * ∫ (x : X) in Bx (l i) (h i), u x ≤ (((0.9984 - eta p) / 2 * ∫ (x : X), GS u x) + par 2 * ∫ (x : X), u x ^ 2) + ∑ s ∈ range 11, gw p s * ∑ i ∈ range (sz p 0) ×ˢ univ, ∑ j ∈ range (sz p 0) ×ˢ univ, ((if i.2 = true then sg p * c i.1 else c i.1) * if j.2 = true then sg p * c j.1 else c j.1) * ∏ k, G1 (Gf s) (l i k) (h i k) (l j k) (h j k)
  have mi i : ∫ x in Bx (l (i,true)) (h (i,true)), u x = sg p*∫ x in BB p i, u x := by
    have ic (l h : X) : volume.restrict (Bx l h) = volume.restrict (Set.Icc l h) := Measure.restrict_congr_set Measure.univ_pi_Ioc_ae_eq_Icc
    rw [BB,ic,ic,← mpm.setIntegral_preimage_emb mirH.measurableEmbedding,← integral_const_mul]; simp only [hm]
    --> ⊢ ∫ (x : X) in mir ⁻¹' Set.Icc (l (i, true)) (h (i, true)), sg p * u x ∂volume = ∫ (a : X) in Set.Icc (fun k => lo p i ↑k) fun k => hi p i ↑k, sg p * u a
    refine congrArg (fun s => ∫ x in s, sg p*u x) ?_; ext x; simp [Pi.le_def,Fin.forall_fin_succ,l,h,mir]; /-> x : X  ⊢ (lo p i 0 ≤ x 0 ∧ lo p i 1 ≤ x 1 ∧ x 2 ≤ hi p i 2) ∧ x 0 ≤ hi p i 0 ∧ x 1 ≤ hi p i 1 ∧ lo p i 2 ≤ x 2 ↔ (lo p i 0 ≤ x 0 ∧ lo p i 1 ≤ x 1 ∧ lo p i 2 ≤ x 2) ∧ x 0 ≤ hi p i 0 ∧ x 1 ≤ hi p i 1 ∧ x 2 ≤ hi p i 2 -/ constructor <;> exact fun ⟨⟨a,b,c⟩,d,e,f⟩ => ⟨⟨a,b,f⟩,d,e,c⟩
  have mf i : Bx (l (i,false)) (h (i,false)) = BB p i := by simp [l,h,BB]
  replace g : 2*(2*∑ i ∈ range (sz p 0), c i*∫ x in BB p i, u x) ≤ (0.9984-eta p)/2*(∫ x, GS u x)+par 2*(∫ x, u x^2)+2*∑ i ∈ range (sz p 0), ∑ j ∈ range (sz p 0), c i*gr p i j*c j := by
    refine le_of_eq_of_le (congrArg _ ?_) (g.trans_eq (congrArg _ ?_))
    --> ⊢ 2 * … = ∑ i ∈ range (sz p 0) ×ˢ univ, (if i.2 = true then sg p * c i.1 else c i.1) * ∫ (x : X) in Bx (l i) (h i), u x
    · rw [sum_product,mul_sum]; refine sum_congr rfl fun i _ => ?_
      --> i : ℕ;  x✝ : i ∈ range (sz p 0)
      --> ⊢ 2 * (c i * ∫ (x : X) in BB p i, u x) = ∑ y, (if (i, y).2 = true then sg p * c (i, y).1 else c (i, y).1) * ∫ (x : X) in Bx (l (i, y)) (h (i, y)), u x
      simp [mi,mf]; /-> ⊢ … = sg p * c i * (sg p * ∫ (x : X) in BB p i, u x) + c i * ∫ (x : X) in BB p i, u x -/ linear_combination (-c i*∫ x in BB p i, u x)*sg2 p
    --> ⊢ ∑ s ∈ range 11, gw p s * ∑ i ∈ range (sz p 0) ×ˢ univ, ∑ j ∈ range (sz p 0) ×ˢ univ, ((if i.2 = true then sg p * c i.1 else c i.1) * if j.2 = true then sg p * c j.1 else c j.1) * ∏ k, G1 (Gf s) (l i k) (h i k) (l j k) (h j k) = …
    · simp only [sum_product,Fintype.sum_bool,← sum_add_distrib,mul_sum]
      rw [sum_comm]; refine sum_congr rfl fun i _ => ?_
      --> i : ℕ;  x✝ : i ∈ range (sz p 0)  ⊢ (long)
      rw [sum_comm]; refine sum_congr rfl fun j hj => ?_
      --> j : ℕ;  hj : j ∈ range (sz p 0)  ⊢ (long)
      obtain ⟨-,-,-,-,a,b,-⟩ := A j hj
      --> a : ln 2 (nl - 1 - ilo p j 2) = -lo p j 2;  b : ln 2 (nl - 1 - ihi p j 2) = -hi p j 2  ⊢ (long)
      simp only [grs _ _ _ a b,mul_sum,sum_mul]; refine sum_congr rfl fun s _ => ?_
      --> s : ℕ;  x✝ : s ∈ range 11  ⊢ (long)
      simp [Fin.prod_univ_three,l,h,G1n]; unfold sg; split_ifs <;> ring
  have cu := hu.c
  --> cu : Continuous u
  have cg : Continuous (GS u) := continuous_finset_sum _ fun k _ => (hu.D k).sq.c
  have gm x : GS u (mir x) = GS u x := by
    refine sum_congr rfl fun k _ => ?_
    --> k : Fin 3;  x✝ : k ∈ univ  ⊢ Dk u k (mir x) ^ 2 = Dk u k x ^ 2
    have a := ((hu.df x).hasFDerivAt.const_mul (sg p)).hasLineDerivAt (Pi.single k 1)
    --> a : HasLineDerivAt ℝ (fun y => sg p * u y) ((sg p • fderiv ℝ u x) (Pi.single k 1)) x (Pi.single k 1)
    have b := (hu.df (mir x)).hasFDerivAt.hasLineDerivAt ((if k = 2 then -1 else 1:ℝ) • Pi.single k 1)
    --> b : HasLineDerivAt ℝ u ((fderiv ℝ u (mir x)) ((if k = 2 then -1 else 1) • Pi.single k 1)) (mir x) ((if k = 2 then -1 else 1) • Pi.single k 1)
    have e (t : ℝ) : mir x+t • (if k = 2 then -1 else 1:ℝ) • Pi.single k 1 = mir (x+t • Pi.single k 1) := by
      ext j; fin_cases k <;> fin_cases j <;> simp [mir,add_comm]
    simp only [HasLineDerivAt,e,hm] at a b
    --> a : HasDerivAt (fun t => sg p * u (x + t • Pi.single k 1)) ((sg p • fderiv ℝ u x) (Pi.single k 1)) 0
    --> b : HasDerivAt (fun t => sg p * u (x + t • Pi.single k 1)) … 0
    have := congrArg (·^2) (b.unique a)
    --> this : (fderiv ℝ u (mir x)) ((if k = 2 then -1 else 1) • Pi.single k 1) ^ 2 = (sg p • fderiv ℝ u x) (Pi.single k 1) ^ 2
    unfold sg at this; /-> this : … = ((if p = 0 then 1 else -1) • fderiv ℝ u x) (Pi.single k 1) ^ 2 -/ split_ifs at this <;> simpa [Dk] using this
  let f x := QQ x*u x^2+(-eta p/2)*GS u x
  have I := HI.sum (range (sz p 0)) fun i _ => ibI (fun k => lo p i k) (fun k => hi p i k) (f := f) (by fun_prop)
  --> I : HI (fun x => ∑ i ∈ range (sz p 0), ib (fun k => lo p i ↑k) (fun k => hi p i ↑k) x * f x) (∑ i ∈ range (sz p 0), ∫ (x : X) in Bx (fun k => lo p i ↑k) fun k => hi p i ↑k, f x)
  have J := (HI.of (hu.sq.im cQQ)).add ((HI.of hu.ig).mul (-eta p/2))
  --> J : HI (fun x => QQ x * u x ^ 2 + -eta p / 2 * GS u x) ((∫ (x : X), QQ x * u x ^ 2) + -eta p / 2 * ∫ (x : X), GS u x)
  have k x (x0 : 0 < x 2) : f x ≤ ∑ i ∈ range (sz p 0), (BB p i).indicator (fun _ => (1:ℝ)) x*f x+∑ i ∈ range (sz p 0), (BB p i).indicator (fun _ => (1:ℝ)) (mir x)*f (mir x) := by
    refine le_add_of_le_of_nonneg ?_ (sum_nonneg fun i hi => ?_)
    --> ⊢ f x ≤ ∑ i ∈ range (sz p 0), (BB p i).indicator (fun x => 1) x * f x
    · by_cases e : ∃ i < sz p 0, x ∈ BB p i
      --> e : ∃ i < sz p 0, x ∈ BB p i
      · obtain ⟨i,a,b⟩ := e
        --> i : ℕ;  a : i < sz p 0;  b : x ∈ BB p i
        rw [sum_eq_single_of_mem i (mem_range.2 a) fun j hj n => by simp [mt (disj F hp a (mem_range.1 hj) b) n]]; /-> ⊢ f x ≤ (BB p i).indicator (fun x => 1) x * f x -/ simp [b]
      --> e : ¬∃ i < sz p 0, x ∈ BB p i
      · have q := (cover F hp x x0).resolve_right e
        --> q : QQ x ≤ 0
        push Not at e
        --> e : ∀ i < sz p 0, x ∉ BB p i
        rw [sum_eq_zero fun i hi => by simp [e i (mem_range.1 hi)]]
        --> ⊢ f x ≤ 0
        have : 0 ≤ eta p*GS u x := by unfold GS; /-> ⊢ 0 ≤ eta p * ∑ k, Dk u k x ^ 2 -/ positivity
        simp only [f]; /-> ⊢ QQ x * u x ^ 2 + -eta p / 2 * GS u x ≤ 0 -/ linarith [mul_nonpos_of_nonpos_of_nonneg q (sq_nonneg (u x))]
    --> i : ℕ;  hi : i ∈ range (sz p 0)  ⊢ 0 ≤ (BB p i).indicator (fun x => 1) (mir x) * f (mir x)
    · have : mir x ∉ BB p i := fun h => by have : lo p i 2 < -x 2 := (h 2 trivial).1; /-> mi : ∀ (i : ℕ), ∫ (x : X) in Bx (l (i, true)) (h✝ (i, true)), u x = sg p * ∫ (x : X) in BB p i, u x;  mf : ∀ (i : ℕ), Bx (l (i, false)) (h✝ (i, false)) = BB p i;  h : mir x ∈ BB p i  ⊢ False -/ linarith [(A i hi).2.2.2.1]
      simp [this]
  --> k : ∀ (x : X), 0 < x 2 → f x ≤ ∑ i ∈ range (sz p 0), (BB p i).indicator (fun x => 1) x * f x + ∑ i ∈ range (sz p 0), (BB p i).indicator (fun x => 1) (mir x) * f (mir x)
  have K := integral_mono_ae J.1 (I.add I.mi).1 ((Measure.ae_eval_ne (fun _ : Fin 3 => (volume : Measure ℝ)) 2 0).mono fun x n => by
    --> x : Fin 3 → ℝ;  n : x 2 ≠ 0
    --> ⊢ (fun x => QQ x * u x ^ 2 + -eta p / 2 * GS u x) x ≤ (fun x => ∑ i ∈ range (sz p 0), ib (fun k => lo p i ↑k) (fun k => hi p i ↑k) x * f x + ∑ i ∈ range (sz p 0), ib (fun k => lo p i ↑k) (fun k => hi p i ↑k) (mir x) * f (mir x)) x
    rcases n.lt_or_gt with n | n
    --> n : x 2 < 0
    · have := k (mir x) (by simpa [mir])
      --> this : f (mir x) ≤ ∑ i ∈ range (sz p 0), (BB p i).indicator (fun x => 1) (mir x) * f (mir x) + ∑ i ∈ range (sz p 0), (BB p i).indicator (fun x => 1) (mir (mir x)) * f (mir (mir x))
      rw [mm,add_comm] at this
      --> this : f (mir x) ≤ ∑ i ∈ range (sz p 0), (BB p i).indicator (fun x => 1) x * f x + …
      refine le_of_eq_of_le ?_ this
      --> ⊢ (fun x => QQ x * u x ^ 2 + -eta p / 2 * GS u x) x = f (mir x)
      simp only [f,gm,QQm F,hm,mul_pow,pow_two (sg p),sg2,one_mul]
    --> n : 0 < x 2
    · exact k x n)
  --> K : ∫ (x : X), QQ x * u x ^ 2 + -eta p / 2 * GS u x ≤ ∫ (x : X), ∑ i ∈ range (sz p 0), ib (fun k => lo p i ↑k) (fun k => hi p i ↑k) x * f x + ∑ i ∈ range (sz p 0), ib (fun k => lo p i ↑k) (fun k => hi p i ↑k) (mir x) * f (mir x)
  rw [J.2,(I.add I.mi).2] at K
  --> K : (∫ (x : X), QQ x * u x ^ 2) + -eta p / 2 * ∫ (x : X), GS u x ≤ (∑ i ∈ range (sz p 0), ∫ (x : X) in Bx (fun k => lo p i ↑k) fun k => hi p i ↑k, f x) + ∑ i ∈ range (sz p 0), ∫ (x : X) in Bx (fun k => lo p i ↑k) fun k => hi p i ↑k, f x
  have : ∑ i ∈ range (sz p 0), ∫ x in BB p i, f x ≤ ∑ i ∈ range (sz p 0), qq p i*(∫ x in BB p i, u x)^2 := sum_le_sum fun i hi => by
    --> i : ℕ;  hi : i ∈ range (sz p 0)  ⊢ ∫ (x : X) in BB p i, f x ≤ qq p i * (∫ (x : X) in BB p i, u x) ^ 2
    simp only [f]; rw [integral_add,integral_const_mul]
    --> ⊢ (∫ (a : X) in BB p i, QQ a * u a ^ 2) + -eta p / 2 * ∫ (a : X) in BB p i, GS u a ≤ …
    · linarith [boxI F hp (mem_range.1 hi) hu]
    --> ⊢ Integrable (fun x => QQ x * u x ^ 2) (volume.restrict (BB p i))
    all_goals exact iBx (by fun_prop)
  unfold BB at *
  --> hc : ∑ i ∈ range (sz p 0), qq p i * (∫ (x : X) in Bx (fun k => lo p i ↑k) fun k => hi p i ↑k, u x) ^ 2 + … ≤ (2 * ∑ i ∈ range (sz p 0), c i * ∫ (x : X) in Bx (fun k => lo p i ↑k) fun k => hi p i ↑k, u x) + ∑ k ∈ range (sz p 3), (bk p k fun i => ∫ (x : X) in Bx (fun k => lo p i ↑k) fun k => hi p i ↑k, u x) ^ 2 / dd p k
  --> mi : ∀ (i : ℕ), … = sg p * ∫ (x : X) in Bx (fun k => lo p i ↑k) fun k => hi p i ↑k, u x
  --> mf : ∀ (i : ℕ), Bx (l (i, false)) (h (i, false)) = Bx (fun k => lo p i ↑k) fun k => hi p i ↑k
  --> g : 2 * (2 * ∑ i ∈ range (sz p 0), c i * ∫ (x : X) in Bx (fun k => lo p i ↑k) fun k => hi p i ↑k, u x) ≤ …
  --> k : ∀ (x : X), 0 < x 2 → f x ≤ ∑ i ∈ range (sz p 0), (Bx (fun k => lo p i ↑k) fun k => hi p i ↑k).indicator (fun x => 1) x * f x + ∑ i ∈ range (sz p 0), (Bx (fun k => lo p i ↑k) fun k => hi p i ↑k).indicator (fun x => 1) (mir x) * f (mir x)
  --> this : ∑ i ∈ range (sz p 0), ∫ (x : X) in Bx (fun k => lo p i ↑k) fun k => hi p i ↑k, f x ≤ ∑ i ∈ range (sz p 0), qq p i * (∫ (x : X) in Bx (fun k => lo p i ↑k) fun k => hi p i ↑k, u x) ^ 2
  --> ⊢ ∫ (x : X), QQ x * u x ^ 2 ≤ … + 2 * ∑ k ∈ range (sz p 3), (bk p k fun i => ∫ (x : X) in Bx (fun k => lo p i ↑k) fun k => hi p i ↑k, u x) ^ 2 / dd p k
  linarith
lemma mkf (k) (hk : k < sz p 3) : ∃ f : X → ℝ, MemLp f 2 ∧ ∫ x, f x^2/UU x ≤ (∑ i ∈ range (sz p 0), (qq p i*uu p i k)^2*wint p i)/dd p k ∧ ∀ u : X → ℝ, Continuous u → (∫ x, f x*u x)^2 = 2*(bk p k (fun i => ∫ x in BB p i, 1/2*(u x+sg p*u (mir x)))^2/dd p k) := by
  obtain ⟨-,-,-,-,-,-,-,-,-,-,A,-,-,-,D,-⟩ := id F
  --> A : ∀ p < 2, ∀ i < sz p 0, 0 < qq p i ∧ 0 < kk p i ∧ 0 < ns p i ∧ 0 ≤ lo p i 2 ∧ ln 2 (nl - 1 - ilo p i 2) = -lo p i 2 ∧ ln 2 (nl - 1 - ihi p i 2) = -hi p i 2 ∧ qq p i * vol p i * ↑(ns p i) ^ 3 < 1000000000000 ∧ ∀ k < 3, lo p i k < hi p i k ∧ kk p i * (hi p i k - lo p i k) < Real.pi
  --> D : ∀ p < 2, ∀ k < sz p 3, 0 < dd p k
  replace D := D p hp k hk
  --> D : 0 < dd p k
  let v (c : ℕ → ℝ) x := ∑ i ∈ range (sz p 0), c i*(BB p i).indicator (fun _ => 1) x
  have I c {f : X → ℝ} (hf : Continuous f) : HI (fun x => v c x*f x) (∑ i ∈ range (sz p 0), c i*∫ x in BB p i, f x) := by
    simp only [v,sum_mul,mul_assoc]; /-> ⊢ HI (fun x => ∑ x_1 ∈ range (sz p 0), c x_1 * ((BB p x_1).indicator (fun x => 1) x * f x)) … -/ exact HI.sum _ fun i _ => (ibI _ _ hf).mul _
  let c i := qq p i*uu p i k
  have v2 x : v c x^2 = v (fun i => c i^2) x := by
    by_cases e : ∃ i < sz p 0, x ∈ BB p i
    --> e : ∃ i < sz p 0, x ∈ BB p i
    · obtain ⟨i,a,b⟩ := e
      --> i : ℕ;  a : i < sz p 0;  b : x ∈ BB p i
      have this (c) : v c x = c i := (sum_eq_single_of_mem i (mem_range.2 a) fun j hj n => by simp [mt (disj F hp a (mem_range.1 hj) b) n]).trans (by simp [b])
      simp only [this]
    --> e : ¬∃ i < sz p 0, x ∈ BB p i
    · push Not at e
      --> e : ∀ i < sz p 0, x ∉ BB p i
      have this (c) : v c x = 0 := sum_eq_zero fun i hi => by simp [e i (mem_range.1 hi)]
      simp [this]
  have z (x : X) (h : x 2 ≤ 0) : v c x = 0 := sum_eq_zero fun i hi => by
    --> x : X;  h : x 2 ≤ 0;  i : ℕ;  hi : i ∈ range (sz p 0)  ⊢ c i * (BB p i).indicator (fun x => 1) x = 0
    have : x ∉ BB p i := fun h => by have : lo p i 2 < x 2 := (h 2 trivial).1; /-> h : x ∈ BB p i  ⊢ False -/ linarith [(A p hp i (mem_range.1 hi)).2.2.2.1]
    simp [this]
  have m : MemLp (v c) 2 := (memLp_two_iff_integrable_sq (by simpa using (I c (continuous_const (y := 1))).1.1)).2 (by simpa [v2] using (I (fun i => c i^2) (continuous_const (y := 1))).1)
  obtain ⟨r,hr⟩ : ∃ r : ℝ, r^2 = 1/(2*dd p k) := ⟨_,Real.sq_sqrt (by positivity)⟩
  refine ⟨fun x => r*(v c x+sg p*v c (mir x)),(m.add ((m.comp_measurePreserving mpm).const_mul _)).const_mul r,?_,fun u cu => ?_⟩
  --> ⊢ ∫ (x : X), (fun x => r * (v c x + sg p * v c (mir x))) x ^ 2 / UU x ≤ …
  · have J := I (fun i => c i^2) (f := fun x => 1/UU x) (continuous_const.div cUU fun x => (UU0 x).ne')
    --> J : HI (fun x => v (fun i => c i ^ 2) x * (1 / UU x)) (∑ i ∈ range (sz p 0), c i ^ 2 * ∫ (x : X) in BB p i, 1 / UU x)
    refine le_of_eq_of_le (Eq.trans ?_ ((J.add J.mi).mul (r^2)).2) ?_
    --> ⊢ … = ∫ (x : X), (fun x => r ^ 2 * (v (fun i => c i ^ 2) x * (1 / UU x) + v (fun i => c i ^ 2) (mir x) * (1 / UU (mir x)))) x
    · congr 1; ext x; simp only [← v2,UUm]
      --> x : X
      --> ⊢ (r * (v c x + sg p * v c (mir x))) ^ 2 / UU x = r ^ 2 * (v c x ^ 2 * (1 / UU x) + v c (mir x) ^ 2 * (1 / UU x))
      rcases le_total (x 2) 0 with h | h
      --> h : x 2 ≤ 0
      · rw [z x h]; unfold sg; /-> ⊢ (r * (0 + (if p = 0 then 1 else -1) * v c (mir x))) ^ 2 / UU x = r ^ 2 * (0 ^ 2 * (1 / UU x) + v c (mir x) ^ 2 * (1 / UU x)) -/ split_ifs <;> ring
      --> h : 0 ≤ x 2
      · rw [z (mir x) (by simpa [mir])]; /-> ⊢ (r * (v c x + sg p * 0)) ^ 2 / UU x = r ^ 2 * (v c x ^ 2 * (1 / UU x) + 0 ^ 2 * (1 / UU x)) -/ ring
    --> ⊢ r ^ 2 * ((∑ i ∈ range (sz p 0), c i ^ 2 * ∫ (x : X) in BB p i, 1 / UU x) + ∑ i ∈ range (sz p 0), c i ^ 2 * ∫ (x : X) in BB p i, 1 / UU x) ≤ …
    · rw [hr,show ∀ a : ℝ, 1/(2*dd p k)*(a+a) = a/dd p k from fun _ => by ring]
      --> ⊢ … / dd p k ≤ …
      exact div_le_div_of_nonneg_right (sum_le_sum fun i hi => mul_le_mul_of_nonneg_left (wI F hp (mem_range.1 hi)) (sq_nonneg _)) D.le
  --> u : X → ℝ;  cu : Continuous u
  --> ⊢ (∫ (x : X), (fun x => r * (v c x + sg p * v c (mir x))) x * u x) ^ 2 = …
  · have cm := smir.continuous
    --> cm : Continuous mir
    have a := I c cu; have b := I c (f := fun x => u (mir x)) (by fun_prop)
    --> a : HI (fun x => v c x * u x) (∑ i ∈ range (sz p 0), c i * ∫ (x : X) in BB p i, u x)
    --> b : HI (fun x => v c x * u (mir x)) (∑ i ∈ range (sz p 0), c i * ∫ (x : X) in BB p i, u (mir x))
    have e := ((a.add (b.mi.mul (sg p))).mul r).2
    --> e : ∫ (x : X), (fun x => r * (v c x * u x + sg p * (v c (mir x) * u (mir (mir x))))) x = r * ((∑ i ∈ range (sz p 0), c i * ∫ (x : X) in BB p i, u x) + sg p * ∑ i ∈ range (sz p 0), c i * ∫ (x : X) in BB p i, u (mir x))
    have f := ((a.add (b.mul (sg p))).mul (1/2)).2
    --> f : ∫ (x : X), (fun x => 1 / 2 * (v c x * u x + sg p * (v c x * u (mir x)))) x = 1 / 2 * ((∑ i ∈ range (sz p 0), c i * ∫ (x : X) in BB p i, u x) + sg p * ∑ i ∈ range (sz p 0), c i * ∫ (x : X) in BB p i, u (mir x))
    generalize (∑ i ∈ range (sz p 0), c i*∫ x in BB p i, u x)+_ = t at e f
    --> t : ℝ;  e : ∫ (x : X), (fun x => r * (v c x * u x + sg p * (v c (mir x) * u (mir (mir x))))) x = r * t
    --> f : ∫ (x : X), (fun x => 1 / 2 * (v c x * u x + sg p * (v c x * u (mir x)))) x = 1 / 2 * t
    have e' : ∫ x, r*(v c x+sg p*v c (mir x))*u x = r*t := by rw [← e]; congr 1; ext x; simp only [mm]; /-> x : X  ⊢ r * (v c x + sg p * v c (mir x)) * u x = r * (v c x * u x + sg p * (v c (mir x) * u x)) -/ ring
    have f' : bk p k (fun i => ∫ x in BB p i, 1/2*(u x+sg p*u (mir x))) = 1/2*t := by
      refine (I c (by fun_prop)).2.symm.trans ?_
      --> ⊢ ∫ (x : X), (fun x => v c x * (1 / 2 * (u x + sg p * u (mir x)))) x = 1 / 2 * t
      rw [← f]; congr 1; ext x; /-> x : X  ⊢ … = (fun x => 1 / 2 * (v c x * u x + sg p * (v c x * u (mir x)))) x -/ ring
    rw [e',f',mul_pow,hr]; /-> ⊢ 1 / (2 * dd p k) * t ^ 2 = 2 * ((1 / 2 * t) ^ 2 / dd p k) -/ ring
end
lemma onebody (F : Facts) : OneBody := by
  choose f a b c using fun i : Σ p : Fin 2, Fin (sz p 3) => mkf F i.1.2 i.2 i.2.2
  --> f : (p : Fin 2) × Fin (sz (↑p) 3) → X → ℝ
  --> a : ∀ (i : (p : Fin 2) × Fin (sz (↑p) 3)), MemLp (f i) 2 volume
  --> b : ∀ (i : (p : Fin 2) × Fin (sz (↑p) 3)), ∫ (x : X), f i x ^ 2 / UU x ≤ (∑ i_1 ∈ range (sz (↑i.fst) 0), (qq (↑i.fst) i_1 * uu (↑i.fst) i_1 ↑i.snd) ^ 2 * wint (↑i.fst) i_1) / dd ↑i.fst ↑i.snd
  --> c : ∀ (i : (p : Fin 2) × Fin (sz (↑p) 3)) (u : X → ℝ), Continuous u → (∫ (x : X), f i x * u x) ^ 2 = 2 * ((bk ↑i.fst ↑i.snd fun i_1 => ∫ (x : X) in BB (↑i.fst) i_1, 1 / 2 * (u x + sg ↑i.fst * u (mir x))) ^ 2 / dd ↑i.fst ↑i.snd)
  refine ⟨_,inferInstance,f,a,?_,fun u hu => ?_⟩
  --> ⊢ (2 * ∑ i, ∫ (x : X), f i x ^ 2 / UU x) + CC ≤ 17 * par 1
  · have : ∑ i, ∫ x, f i x^2/UU x ≤ trace 0+trace 1 := (sum_le_sum fun i _ => b i).trans_eq (by
      --> ⊢ ∑ i, (∑ i_1 ∈ range (sz (↑i.fst) 0), (qq (↑i.fst) i_1 * uu (↑i.fst) i_1 ↑i.snd) ^ 2 * wint (↑i.fst) i_1) / dd ↑i.fst ↑i.snd = trace 0 + trace 1
      rw [Fintype.sum_sigma,Fin.sum_univ_two,trace,trace,sum_range (n := sz 0 3),sum_range (n := sz 1 3)]; rfl)
    unfold CC; /-> ⊢ (2 * ∑ i, ∫ (x : X), f i x ^ 2 / UU x) + ∑ a ∈ range 3, ∑ j ∈ range 9, wc a * cj j * pk a j / 2 ≤ 17 * par 1 -/ linarith [F.2.2.2.2.1]
  --> u : X → ℝ;  hu : Tst u
  --> ⊢ ∫ (x : X), QQ x * u x ^ 2 ≤ ((0.4992 * ∫ (x : X), GS u x) + par 2 * ∫ (x : X), u x ^ 2) + ∑ i, (∫ (x : X), f i x * u x) ^ 2
  let v p x := 1/2*(u x+sg p*u (mir x))
  have um : Tst fun x => u (mir x) := ⟨hu.s.comp smir,hu.k.comp_homeomorph mirH⟩
  have t p : Tst (v p) := (hu.add (um.ml contDiff_const)).ml contDiff_const
  have s p hp := sector F (p := p) hp (t p) fun x => by simp only [v,mm]; /-> p : ℕ;  hp : p < 2;  x : X  ⊢ 1 / 2 * (u (mir x) + sg p * u x) = sg p * (1 / 2 * (u x + sg p * u (mir x))) -/ linear_combination (-u (mir x)/2)*sg2 p
  --> s : ∀ p < 2, ∫ (x : X), QQ x * v p x ^ 2 ≤ ((0.4992 * ∫ (x : X), GS (v p) x) + par 2 * ∫ (x : X), v p x ^ 2) + 2 * ∑ k ∈ range (sz p 3), (bk p k fun i => ∫ (x : X) in BB p i, v p x) ^ 2 / dd p k
  have q {w : X → ℝ} (cw : Continuous w) (h : ∀ x, w (mir x) = w x) : (∫ x, w x*v 0 x^2)+∫ x, w x*v 1 x^2 = 1/2*((∫ x, w x*u x^2)+∫ x, w x*u x^2) := by
    have a := HI.of (hu.sq.im cw)
    --> a : HI (fun x => w x * u x ^ 2) (∫ (x : X), w x * u x ^ 2)
    rw [← ((a.add a.mi).mul _).2,← integral_add ((t 0).sq.im cw) ((t 1).sq.im cw)]
    --> ⊢ ∫ (a : X), w a * v 0 a ^ 2 + w a * v 1 a ^ 2 ∂volume = ∫ (x : X), (fun x => 1 / 2 * (w x * u x ^ 2 + w (mir x) * u (mir x) ^ 2)) x
    congr 1; ext x; simp [v,sg,h]; /-> x : X  ⊢ w x * (2⁻¹ * (u x + u (mir x))) ^ 2 + w x * (2⁻¹ * (u x + -u (mir x))) ^ 2 = 2⁻¹ * (w x * u x ^ 2 + w x * u (mir x) ^ 2) -/ ring
  have q1 := q cQQ (QQm F); have q2 := q (continuous_const (y := 1)) fun _ => rfl
  --> q1 : (∫ (x : X), QQ x * v 0 x ^ 2) + ∫ (x : X), QQ x * v 1 x ^ 2 = 1 / 2 * ((∫ (x : X), QQ x * u x ^ 2) + ∫ (x : X), QQ x * u x ^ 2)
  --> q2 : (∫ (x : X), 1 * v 0 x ^ 2) + ∫ (x : X), 1 * v 1 x ^ 2 = 1 / 2 * ((∫ (x : X), 1 * u x ^ 2) + ∫ (x : X), 1 * u x ^ 2)
  have g := ((HI.of (t 0).ig).add (HI.of (t 1).ig)).le (((HI.of hu.ig).add (HI.of hu.ig).mi).mul (1/2)) fun x => by
    --> x : X  ⊢ GS (v 0) x + GS (v 1) x ≤ 1 / 2 * (GS u x + GS u (mir x))
    have this (p k) : Dk (v p) k x = 1/2*(Dk u k x+sg p*Dk (fun x => u (mir x)) k x) := by
      have : HasFDerivAt (v p) _ x := ((hu.df x).hasFDerivAt.add ((um.df x).hasFDerivAt.const_mul (sg p))).const_mul (1/2)
      --> this : HasFDerivAt (v p) ((1 / 2) • (fderiv ℝ u x + sg p • fderiv ℝ (fun x => u (mir x)) x)) x
      rw [Dk,this.fderiv]; /-> ⊢ ((1 / 2) • (fderiv ℝ u x + sg p • fderiv ℝ (fun x => u (mir x)) x)) (Pi.single k 1) = … -/ rfl
    simp [GS,Fin.sum_univ_three,this,sg,Dkm hu]; apply le_of_eq; /-> ⊢ (2⁻¹ * (Dk u 0 x + Dk u 0 (mir x))) ^ 2 + (2⁻¹ * (Dk u 1 x + Dk u 1 (mir x))) ^ 2 + (2⁻¹ * (Dk u 2 x + -Dk u 2 (mir x))) ^ 2 + ((2⁻¹ * (Dk u 0 x + -Dk u 0 (mir x))) ^ 2 + (2⁻¹ * (Dk u 1 x + -Dk u 1 (mir x))) ^ 2 + (2⁻¹ * (Dk u 2 x + Dk u 2 (mir x))) ^ 2) = 2⁻¹ * (Dk u 0 x ^ 2 + Dk u 1 x ^ 2 + Dk u 2 x ^ 2 + (Dk u 0 (mir x) ^ 2 + Dk u 1 (mir x) ^ 2 + Dk u 2 (mir x) ^ 2)) -/ ring
  --> g : (∫ (x : X), GS (v 0) x) + ∫ (x : X), GS (v 1) x ≤ 1 / 2 * ((∫ (x : X), GS u x) + ∫ (x : X), GS u x)
  have s0 := s 0 (by simp); have s1 := s 1 (by simp)
  --> s0 : ∫ (x : X), QQ x * v 0 x ^ 2 ≤ ((0.4992 * ∫ (x : X), GS (v 0) x) + par 2 * ∫ (x : X), v 0 x ^ 2) + 2 * ∑ k ∈ range (sz 0 3), (bk 0 k fun i => ∫ (x : X) in BB 0 i, v 0 x) ^ 2 / dd 0 k
  --> s1 : ∫ (x : X), QQ x * v 1 x ^ 2 ≤ ((0.4992 * ∫ (x : X), GS (v 1) x) + par 2 * ∫ (x : X), v 1 x ^ 2) + 2 * ∑ k ∈ range (sz 1 3), (bk 1 k fun i => ∫ (x : X) in BB 1 i, v 1 x) ^ 2 / dd 1 k
  have e : ∑ i, (∫ x, f i x*u x)^2 = ∑ p ∈ range 2, 2*∑ k ∈ range (sz p 3), bk p k (fun i => ∫ x in BB p i, v p x)^2/dd p k := by
    simp only [c _ u hu.c,Fintype.sum_sigma,sum_range,mul_sum,v]
  simp only [one_mul,sum_range_succ,sum_range_zero] at q2 e
  --> q2 : (∫ (x : X), v 0 x ^ 2) + ∫ (x : X), v 1 x ^ 2 = 1 / 2 * ((∫ (x : X), u x ^ 2) + ∫ (x : X), u x ^ 2)
  --> e : ∑ i, (∫ (x : X), f i x * u x) ^ 2 = 0 + 2 * ∑ k ∈ range (sz 0 3), (bk 0 k fun i => ∫ (x : X) in BB 0 i, v 0 x) ^ 2 / dd 0 k + 2 * ∑ k ∈ range (sz 1 3), (bk 1 k fun i => ∫ (x : X) in BB 1 i, v 1 x) ^ 2 / dd 1 k
  linear_combination s0+s1-q1+0.4992*g+par 2*q2-e
end
noncomputable section
open Finset Numerics MeasureTheory
section
variable {ι : Type} [Fintype ι]
def PD (K : ι → ι → ℝ) := ∀ c : ι → ℝ, 0 ≤ ∑ i, ∑ j, c i*c j*K i j
lemma PD.cau {K : ι → ι → ℝ} (h : PD K) (r : ι → ℝ) (r0 : ∀ i, 0 < r i) : PD fun i j => K i j/(r i+r j) := fun c => by
  --> ⊢ 0 ≤ ∑ i, ∑ j, c i * c j * (fun i j => K i j / (r i + r j)) i j
  have n i j : -(r i+r j) < 0 := by linarith [r0 i,r0 j]
  have I i j := Integrable.const_mul (integrableOn_exp_mul_Ioi (n i j) 0) (c i*c j*K i j)
  --> I : ∀ (i j : ι), Integrable (fun x => c i * c j * K i j * Real.exp (-(r i + r j) * x)) (volume.restrict (Set.Ioi 0))
  have : 0 ≤ ∫ t in Set.Ioi (0:ℝ), ∑ i, ∑ j, c i*c j*K i j*Real.exp (-(r i+r j)*t) := integral_nonneg fun t => (h fun i => c i*Real.exp (-r i*t)).trans_eq (by
    --> t : ℝ
    --> ⊢ ∑ i, ∑ j, c i * Real.exp (-r i * t) * (c j * Real.exp (-r j * t)) * K i j = ∑ i, ∑ j, c i * c j * K i j * Real.exp (-(r i + r j) * t)
    simp only [neg_add,add_mul,Real.exp_add]; congr! 2; /-> x✝¹ : ι;  a✝¹ : x✝¹ ∈ univ;  x✝ : ι;  a✝ : x✝ ∈ univ  ⊢ c x✝¹ * Real.exp (-r x✝¹ * t) * (c x✝ * Real.exp (-r x✝ * t)) * K x✝¹ x✝ = c x✝¹ * c x✝ * K x✝¹ x✝ * (Real.exp (-r x✝¹ * t) * Real.exp (-r x✝ * t)) -/ ring)
  rw [integral_finset_sum _ fun i _ => integrable_finset_sum _ fun j _ => I i j] at this
  --> this : 0 ≤ ∑ i, ∫ (a : ℝ) in Set.Ioi 0, ∑ i_1, c i * c i_1 * K i i_1 * Real.exp (-(r i + r i_1) * a)
  refine this.trans_eq (sum_congr rfl fun i _ => ?_)
  --> i : ι;  x✝ : i ∈ univ
  --> ⊢ ∫ (a : ℝ) in Set.Ioi 0, ∑ i_1, c i * c i_1 * K i i_1 * Real.exp (-(r i + r i_1) * a) = …
  rw [integral_finset_sum _ fun j _ => I i j]; refine sum_congr rfl fun j _ => ?_
  --> j : ι;  x✝ : j ∈ univ  ⊢ ∫ (a : ℝ) in Set.Ioi 0, c i * c j * K i j * Real.exp (-(r i + r j) * a) = …
  rw [integral_const_mul,integral_exp_mul_Ioi (n i j),neg_div_neg_eq]; simp; /-> ⊢ c i * c j * K i j * (r i + r j)⁻¹ = c i * c j * (K i j / (r i + r j)) -/ ring
lemma pdK (a) (x : ι → X) (n : ℕ) : PD fun i j => Kt a (x i) (x j)^n := by
  induction n with
  --> ⊢ PD fun i j => Kt a (x i) (x j) ^ 0
  | zero => intro c; /-> c : ι → ℝ  ⊢ 0 ≤ ∑ i, ∑ j, c i * c j * (fun i j => Kt a (x i) (x j) ^ 0) i j -/ simp [← sum_mul_sum,mul_self_nonneg]
  | succ n h =>
    --> h : PD fun i j => Kt a (x i) (x j) ^ n  ⊢ PD fun i j => Kt a (x i) (x j) ^ (n + 1)
    intro c
    --> c : ι → ℝ  ⊢ 0 ≤ ∑ i, ∑ j, c i * c j * (fun i j => Kt a (x i) (x j) ^ (n + 1)) i j
    have g := (h.cau _ fun i => Ro0 a (x i)).cau _ fun i => Ro0 a (x i)
    --> g : PD fun i j => Kt a (x i) (x j) ^ n / (Ro a (x i) + Ro a (x j)) / (Ro a (x i) + Ro a (x j))
    have k (d : Fin 3) := g fun i => c i*(x i d-nr a d)
    --> k : ∀ (d : Fin 3), 0 ≤ ∑ i, ∑ j, c i * (x i d - nr a ↑d) * (c j * (x j d - nr a ↑d)) * (fun i j => Kt a (x i) (x j) ^ n / (Ro a (x i) + Ro a (x j)) / (Ro a (x i) + Ro a (x j))) i j
    refine (mul_nonneg zero_le_two (add_nonneg (add_nonneg (add_nonneg (k 0) (k 1)) (k 2)) (add_nonneg (g fun i => c i*we a) (g fun i => c i*Ro a (x i))))).trans_eq ?_
    simp only [← sum_add_distrib,mul_sum]; refine sum_congr rfl fun i _ => sum_congr rfl fun j _ => ?_
    --> i : ι;  x✝¹ : i ∈ univ;  j : ι;  x✝ : j ∈ univ  ⊢ (long)
    have := Ro0 a (x i); have := Ro0 a (x j)
    --> this✝ : 0 < Ro a (x i);  this : 0 < Ro a (x j)  ⊢ (long)
    have e : ds (x i) (x j) = Ro a (x i)^2+Ro a (x j)^2-2*we a^2-2*∑ d : Fin 3, (x i d-nr a d)*(x j d-nr a d) := by simp [Ro,rr2,ds,Fin.sum_univ_three]; /-> ⊢ (x i 0 - x j 0) ^ 2 + (x i 1 - x j 1) ^ 2 + (x i 2 - x j 2) ^ 2 = (x i 0 - nr a 0) ^ 2 + (x i 1 - nr a 1) ^ 2 + (x i 2 - nr a 2) ^ 2 + we a ^ 2 + ((x j 0 - nr a 0) ^ 2 + (x j 1 - nr a 1) ^ 2 + (x j 2 - nr a 2) ^ 2 + we a ^ 2) - 2 * we a ^ 2 - 2 * ((x i 0 - nr a 0) * (x j 0 - nr a 0) + (x i 1 - nr a 1) * (x j 1 - nr a 1) + (x i 2 - nr a 2) * (x j 2 - nr a 2)) -/ ring
    rw [pow_succ]; generalize Kt a (x i) (x j)^n = t
    --> t : ℝ  ⊢ (long)
    rw [Kt,e,Fin.sum_univ_three]; field_simp; /-> ⊢ 2 * c i * c j * t * ((x i 0 - nr a ↑0) * (x j 0 - nr a ↑0) + (x i 1 - nr a ↑1) * (x j 1 - nr a ↑1) + (x i 2 - nr a ↑2) * (x j 2 - nr a ↑2) + (we a ^ 2 + Ro a (x i) * Ro a (x j))) = c i * c j * t * ((Ro a (x i) + Ro a (x j)) ^ 2 - (Ro a (x i) ^ 2 + Ro a (x j) ^ 2 - 2 * we a ^ 2 - 2 * ((x i 0 - nr a ↑0) * (x j 0 - nr a ↑0) + (x i 1 - nr a ↑1) * (x j 1 - nr a ↑1) + (x i 2 - nr a ↑2) * (x j 2 - nr a ↑2)))) -/ ring
lemma Klin (a j) (x : ι → X) (q : ι → ℝ) : 2*∑ i, q i*Phi a j (x i)-pk a j ≤ ∑ i, ∑ l, q i*q l*Kt a (x i) (x l)^nj j := by
  have h := pdK a (Sum.elim x fun m : Fin (pn a j) => YY a j m) (nj j) (Sum.elim q fun m => -om a j m)
  --> h : 0 ≤ ∑ i, ∑ j_1, Sum.elim q (fun m => -om a j ↑m) i * Sum.elim q (fun m => -om a j ↑m) j_1 * (fun i j_2 => Kt a (Sum.elim x (fun m => YY a j ↑m) i) (Sum.elim x (fun m => YY a j ↑m) j_2) ^ nj j) i j_1
  have s x y : Kt a x y = Kt a y x := by unfold Kt ds; /-> ⊢ 1 - ((x 0 - y 0) ^ 2 + (x 1 - y 1) ^ 2 + (x 2 - y 2) ^ 2) * (1 / (Ro a x + Ro a y)) ^ 2 = 1 - ((y 0 - x 0) ^ 2 + (y 1 - x 1) ^ 2 + (y 2 - x 2) ^ 2) * (1 / (Ro a y + Ro a x)) ^ 2 -/ ring
  have e : pk a j = ∑ m : Fin (pn a j), ∑ l : Fin (pn a j), om a j m*om a j l*Kt a (YY a j m) (YY a j l)^nj j := by
    simp only [pk,sum_range,Fin.sum_univ_three,Kt,one_div_pow,mul_one_div]; /-> ⊢ ∑ i, ∑ i_1, om a j ↑i * om a j ↑i_1 * (1 - ((py a j ↑i ↑0 - py a j ↑i_1 ↑0) ^ 2 + (py a j ↑i ↑1 - py a j ↑i_1 ↑1) ^ 2 + (py a j ↑i ↑2 - py a j ↑i_1 ↑2) ^ 2) / (pr a j ↑i + pr a j ↑i_1) ^ 2) ^ nj j = ∑ x, ∑ x_1, om a j ↑x * om a j ↑x_1 * (1 - ds (YY a j ↑x) (YY a j ↑x_1) / (Ro a (YY a j ↑x) + Ro a (YY a j ↑x_1)) ^ 2) ^ nj j -/ rfl
  have f : ∑ m : Fin (pn a j), ∑ i, om a j m*q i*Kt a (YY a j m) (x i)^nj j = ∑ i, ∑ m : Fin (pn a j), q i*om a j m*Kt a (x i) (YY a j m)^nj j := by
    rw [sum_comm]; refine sum_congr rfl fun i _ => sum_congr rfl fun j _ => ?_; rw [s]; ring
  simp [sum_add_distrib] at h
  --> h : 0 ≤ ∑ a₁, ∑ a₁_1, q a₁ * q a₁_1 * Kt a (x a₁) (x a₁_1) ^ nj j + -∑ x_1, ∑ x_2, om a j ↑x_1 * q x_2 * Kt a (YY a j ↑x_1) (x x_2) ^ nj j + (∑ x, ∑ x_1, om a j ↑x * om a j ↑x_1 * Kt a (YY a j ↑x) (YY a j ↑x_1) ^ nj j + -∑ a₁, ∑ x_1, q a₁ * om a j ↑x_1 * Kt a (x a₁) (YY a j ↑x_1) ^ nj j)
  rw [two_mul]; simp only [Phi,sum_range,mul_sum,← mul_assoc]; /-> ⊢ ∑ x_1, ∑ x_2, q x_1 * om a j ↑x_2 * Kt a (x x_1) (YY a j ↑x_2) ^ nj j + ∑ x_1, ∑ x_2, q x_1 * om a j ↑x_2 * Kt a (x x_1) (YY a j ↑x_2) ^ nj j - pk a j ≤ … -/ linarith
lemma Kup (F : Facts) (a x y) (h : 0 < ds x y) : ∑ j ∈ range 9, cj j*Kt a x y^nj j ≤ (Ro a x+Ro a y)/√(ds x y) := by
  have r := add_pos (Ro0 a x) (Ro0 a y)
  --> r : 0 < Ro a x + Ro a y
  rw [← one_div_div]
  --> ⊢ ∑ j ∈ range 9, cj j * Kt a x y ^ nj j ≤ 1 / (√(ds x y) / (Ro a x + Ro a y))
  have t0 : 0 < √(ds x y)/(Ro a x+Ro a y) := by positivity
  have e : Kt a x y = 1-(√(ds x y)/(Ro a x+Ro a y))^2 := by rw [div_pow,Real.sq_sqrt h.le,Kt,one_div_pow,mul_one_div]
  generalize √(ds x y)/(Ro a x+Ro a y) = t at *
  --> t : ℝ;  t0 : 0 < t;  e : Kt a x y = 1 - t ^ 2  ⊢ ∑ j ∈ range 9, cj j * Kt a x y ^ nj j ≤ 1 / t
  have k := Kt0 a x y
  --> k : 0 ≤ Kt a x y
  have t1 : t ≤ 1 := by nlinarith
  obtain ⟨i,hi⟩ := Nat.exists_eq_succ_of_ne_zero (Nat.ceil_pos.2 (show 0 < t*200000 by positivity)).ne'
  --> i : ℕ;  hi : ⌈t * 200000⌉₊ = i.succ
  rw [Nat.ceil_eq_iff (by simp)] at hi; simp at hi
  --> hi : ↑i < t * 200000 ∧ t * 200000 ≤ ↑i + 1
  obtain ⟨i1,i2⟩ := hi
  --> i1 : ↑i < t * 200000;  i2 : t * 200000 ≤ ↑i + 1
  have c j hj := F.2.1 j (mem_range.1 hj)
  --> c : ∀ j ∈ range 9, 0 ≤ cj j
  rw [le_div_iff₀' t0]
  --> ⊢ t * ∑ j ∈ range 9, cj j * Kt a x y ^ nj j ≤ 1
  refine le_trans (mul_le_mul (by linarith) (sum_le_sum fun j hj => mul_le_mul_of_nonneg_left (pow_le_pow_left₀ k ?_ _) (c j hj)) (sum_nonneg fun j hj => mul_nonneg (c j hj) (pow_nonneg k _)) (by positivity)) (F.2.2.1 i (by exact_mod_cast (show (i:ℝ) < 200000 by linarith)))
  --> j : ℕ;  hj : j ∈ range 9  ⊢ Kt a x y ≤ 1 - (↑i / 200000) ^ 2
  rw [e]; gcongr; /-> ⊢ ↑i / 200000 ≤ t -/ linarith
lemma pairs (F : Facts) (x : ι → X) (h : ∀ i j, i ≠ j → 0 < ds (x i) (x j)) : ∑ i, (WU (x i)-∑ l, 1/√(ds (x i) (x l)))/UU (x i) ≤ CC := by
  classical
  let q a j i := TH a j (x i)/Ro a (x i)/UU (x i)
  let k i l := ∑ a ∈ range 3, ∑ j ∈ range 9, wc a*cj j*(q a j i*q a j l*Kt a (x i) (x l)^nj j)
  let v i l := 1/√(ds (x i) (x l))/UU (x i)
  have A i l : k i l ≤ v i l+v l i+if i = l then k i i else 0 := by
    split_ifs with e
    --> e : i = l  ⊢ k i l ≤ v i l + v l i + k i i
    · simp [e,v,ds]
    --> e : ¬i = l  ⊢ k i l ≤ v i l + v l i + 0
    have d := h i l e; have := UU0 (x i); have := UU0 (x l)
    --> d : 0 < ds (x i) (x l);  this✝ : 0 < UU (x i);  this : 0 < UU (x l)
    calc _ ≤ ∑ a ∈ range 3, (wc a*(1/Ro a (x i))+wc a*(1/Ro a (x l)))/(UU (x i)*UU (x l)*√(ds (x i) (x l))) := sum_le_sum fun a _ => by
          --> a : ℕ;  x✝ : a ∈ range 3
          --> ⊢ ∑ j ∈ range 9, wc a * cj j * (q a j i * q a j l * Kt a (x i) (x l) ^ nj j) ≤ (wc a * (1 / Ro a (x i)) + wc a * (1 / Ro a (x l))) / (UU (x i) * UU (x l) * √(ds (x i) (x l)))
          have := wc0 a; have := Ro0 a (x i); have := Ro0 a (x l); have := Kt0 a (x i) (x l)
          --> this✝² : 0 < wc a;  this✝¹ : 0 < Ro a (x i);  this✝ : 0 < Ro a (x l);  this : 0 ≤ Kt a (x i) (x l)
          calc _ ≤ ∑ j ∈ range 9, wc a*cj j*(1/Ro a (x i)/UU (x i)*(1/Ro a (x l)/UU (x l))*Kt a (x i) (x l)^nj j) := sum_le_sum fun j hj => by
                --> j : ℕ;  hj : j ∈ range 9
                --> ⊢ … ≤ wc a * cj j * (1 / Ro a (x i) / UU (x i) * (1 / Ro a (x l) / UU (x l)) * Kt a (x i) (x l) ^ nj j)
                have := F.2.1 j (mem_range.1 hj)
                --> this : 0 ≤ cj j
                simp only [q,TH]; /-> ⊢ wc a * cj j * (max 0 (min 1 (Phi a j (x i) * Ro a (x i) * UU (x i))) / Ro a (x i) / UU (x i) * (max 0 (min 1 (Phi a j (x l) * Ro a (x l) * UU (x l))) / Ro a (x l) / UU (x l)) * Kt a (x i) (x l) ^ nj j) ≤ … -/ gcongr <;> simp
            _ = wc a/Ro a (x i)/UU (x i)/Ro a (x l)/UU (x l)*∑ j ∈ range 9, cj j*Kt a (x i) (x l)^nj j := by rw [mul_sum]; congr! 1; /-> a✝ : x✝ ∈ range 9  ⊢ wc a * cj x✝ * (… * Kt a (x i) (x l) ^ nj x✝) = … * (cj x✝ * Kt a (x i) (x l) ^ nj x✝) -/ ring
            _ ≤ _ := (mul_le_mul_of_nonneg_left (Kup F a _ _ d) (by positivity)).trans_eq (by field_simp; /-> ⊢ Ro a (x i) + Ro a (x l) = Ro a (x l) + Ro a (x i) -/ ring)
      _ ≤ (UU (x i)+UU (x l))/(UU (x i)*UU (x l)*√(ds (x i) (x l))) := by
        rw [← sum_div,sum_add_distrib]; refine div_le_div_of_nonneg_right ?_ (by positivity); unfold UU; /-> ⊢ ∑ x_1 ∈ range 3, wc x_1 * (1 / Ro x_1 (x i)) + ∑ x_1 ∈ range 3, wc x_1 * (1 / Ro x_1 (x l)) ≤ ∑ a ∈ range 3, wc a * (1 / Ro a (x i)) + 1e-4 + (∑ a ∈ range 3, wc a * (1 / Ro a (x l)) + 1e-4) -/ linarith
      _ = _ := by simp only [v,show ds (x l) (x i) = ds (x i) (x l) by unfold ds; ring]; field_simp; /-> ⊢ UU (x i) + UU (x l) = UU (x l) + UU (x i) + UU (x i) * UU (x l) * √(ds (x i) (x l)) * 0 -/ ring
  have a := sum_le_sum (s := univ) fun i _ => sum_le_sum (s := univ) fun l _ => A i l
  --> a : ∑ i, ∑ i_1, k i i_1 ≤ ∑ i, ∑ i_1, (v i i_1 + v i_1 i + if i = i_1 then k i i else 0)
  simp only [sum_add_distrib,sum_ite_eq,mem_univ,if_true] at a
  --> a : ∑ i, ∑ i_1, k i i_1 ≤ ∑ x, ∑ x_1, v x x_1 + ∑ x, ∑ x_1, v x_1 x + ∑ x, k x x
  have b : ∑ i, ∑ l, v l i = ∑ i, ∑ l, v i l := sum_comm
  have e i : 2*(WU (x i)/UU (x i))+k i i = ∑ a ∈ range 3, ∑ j ∈ range 9, wc a*cj j*(2*(q a j i*Phi a j (x i))) := by
    simp only [WU,WT,k,sum_div,mul_sum,← sum_add_distrib]; congr! 2; simp [Kt,ds,q]; /-> x✝¹ : ℕ;  a✝¹ : x✝¹ ∈ range 3;  x✝ : ℕ;  a✝ : x✝ ∈ range 9  ⊢ 2 * (wc x✝¹ * cj x✝ * (TH x✝¹ x✝ (x i) * Phi x✝¹ x✝ (x i) / Ro x✝¹ (x i) - TH x✝¹ x✝ (x i) ^ 2 / 2 / Ro x✝¹ (x i) ^ 2 / UU (x i)) / UU (x i)) + wc x✝¹ * cj x✝ * (TH x✝¹ x✝ (x i) / Ro x✝¹ (x i) / UU (x i) * (TH x✝¹ x✝ (x i) / Ro x✝¹ (x i) / UU (x i))) = wc x✝¹ * cj x✝ * (2 * (TH x✝¹ x✝ (x i) / Ro x✝¹ (x i) / UU (x i) * Phi x✝¹ x✝ (x i))) -/ ring
  have c : ∑ i, (2*(WU (x i)/UU (x i))+k i i) ≤ ∑ i, ∑ l, k i l+CC+CC := by
    simp only [e]; simp only [k,CC,sum_comm (s := (univ : Finset ι)) (t := range _),← mul_sum]; simp only [← sum_add_distrib]
    --> ⊢ ∑ x_1 ∈ range 3, ∑ x_2 ∈ range 9, wc x_1 * cj x_2 * (2 * ∑ i, q x_1 x_2 i * Phi x_1 x_2 (x i)) ≤ ∑ x_1 ∈ range 3, ∑ x_2 ∈ range 9, (wc x_1 * cj x_2 * ∑ i, ∑ i_1, q x_1 x_2 i * q x_1 x_2 i_1 * Kt x_1 (x i) (x i_1) ^ nj x_2 + wc x_1 * cj x_2 * pk x_1 x_2 / 2 + wc x_1 * cj x_2 * pk x_1 x_2 / 2)
    refine sum_le_sum fun a _ => sum_le_sum fun j hj => ?_
    --> a : ℕ;  x✝ : a ∈ range 3;  j : ℕ;  hj : j ∈ range 9
    --> ⊢ wc a * cj j * (2 * ∑ i, q a j i * Phi a j (x i)) ≤ wc a * cj j * ∑ i, ∑ i_1, q a j i * q a j i_1 * Kt a (x i) (x i_1) ^ nj j + wc a * cj j * pk a j / 2 + wc a * cj j * pk a j / 2
    linarith [mul_le_mul_of_nonneg_left (Klin a j x (q a j)) (mul_nonneg (wc0 a).le (F.2.1 j (mem_range.1 hj)))]
  simp only [sum_add_distrib,← mul_sum] at c
  --> c : 2 * ∑ i, WU (x i) / UU (x i) + ∑ x, k x x ≤ ∑ i, ∑ l, k i l + CC + CC
  simp only [sub_div,sum_div,sum_sub_distrib,v] at a b ⊢
  --> a : ∑ i, ∑ i_1, k i i_1 ≤ ∑ x_1, ∑ x_2, 1 / √(ds (x x_1) (x x_2)) / UU (x x_1) + ∑ x_1, ∑ x_2, 1 / √(ds (x x_2) (x x_1)) / UU (x x_2) + ∑ x, k x x
  --> b : ∑ x_1, ∑ x_2, 1 / √(ds (x x_2) (x x_1)) / UU (x x_2) = ∑ x_1, ∑ x_2, 1 / √(ds (x x_1) (x x_2)) / UU (x x_1)
  --> ⊢ ∑ x_1, WU (x x_1) / UU (x x_1) - ∑ x_1, ∑ i, 1 / √(ds (x x_1) (x i)) / UU (x x_1) ≤ CC
  linarith
end
end
noncomputable section
open Finset Numerics MeasureTheory
abbrev Cf (n : ℕ) := Fin n → Space
variable {n : ℕ} {f g : Cf n → ℝ}
def ev (i : Fin n) (k : Fin 3) : Cf n := Pi.single i (EuclideanSpace.single k 1)
def DD (f : Cf n → ℝ) (i k) (x : Cf n) := fderiv ℝ f x (ev i k)
lemma Tst.dd (h : Tst f) (i k) : Tst (DD f i k) := h.d _
def Tk (i : Fin n) (f : Cf n → ℝ) := ∫ x, ∑ k, DD f i k x^2
def NN (f : Cf n → ℝ) := ∫ x, f x^2
lemma Tst.T (h : Tst f) (i) : HI (fun x => ∑ k, DD f i k x^2) (Tk i f) := .of (integrable_finset_sum _ fun k _ => (h.dd i k).sq.i)
lemma Tst.N (h : Tst f) : HI (fun x => f x^2) (NN f) := .of h.sq.i
def TT (f : Cf n → ℝ) := ∑ i, Tk i f
lemma Tst.TT (h : Tst f) : HI (fun x => ∑ i, ∑ k, DD f i k x^2) (TT f) := .sum _ fun i _ => h.T i
lemma Tk0 (i) (f : Cf n → ℝ) : 0 ≤ Tk i f := by unfold Tk; /-> ⊢ 0 ≤ ∫ (x : Cf n), ∑ k, DD f i k x ^ 2 -/ positivity
lemma TT0 (f : Cf n → ℝ) : 0 ≤ TT f := sum_nonneg fun i _ => Tk0 i f
lemma NN0 (f : Cf n → ℝ) : 0 ≤ NN f := by unfold NN; positivity
lemma DDl (h : Differentiable ℝ f) (i k x) : HasDerivAt (fun t : ℝ => f (x+t • ev i k)) (DD f i k x) 0 := (h x).hasFDerivAt.hasLineDerivAt _
lemma DDm (h : Differentiable ℝ f) (h' : Differentiable ℝ g) (i k x) : DD (fun x => f x*g x) i k x = DD f i k x*g x+f x*DD g i k x := by
  simp [DD,fderiv_fun_mul (h x) (h' x)]; /-> ⊢ f x * (fderiv ℝ g x) (ev i k) + g x * (fderiv ℝ f x) (ev i k) = (fderiv ℝ f x) (ev i k) * g x + f x * (fderiv ℝ g x) (ev i k) -/ ring
lemma Tst.z (h : Tst f) (i k) : HI (DD f i k) 0 := ⟨(h.dd i k).i, by
  --> ⊢ ∫ (x : Cf n), DD f i k x = 0
  simpa [DD] using integral_mul_fderiv_eq_neg_fderiv_mul_of_integrable (μ := volume) (f := fun _ => (1:ℝ)) (g := f) (v := ev i k) (by simp) ((h.d _).im continuous_const) (h.im continuous_const) (by simp) (fun x _ => h.df x)⟩
lemma hardy (h : Tst f) (i) (z : Cf n → Space) (s : ContDiff ℝ (⊤:ℕ∞) z) (hz : ∀ x k (t : ℝ), z (x+t • ev i k) = z x+t • EuclideanSpace.single k 1) :
    Integrable (fun x => f x^2/‖z x‖^2) ∧ ∫ x, f x^2/‖z x‖^2 ≤ 4*Tk i f := by
  have cz := s.continuous
  --> cz : Continuous z
  let F (e : ℝ) x := ‖z x‖^2/(‖z x‖^2+e)^2*f x^2
  have I {e} (e0 : 0 < e) : Integrable (F e) := h.sq.im (by fun_prop (disch := intro x; /-> e : ℝ;  e0 : 0 < e;  x : Cf n  ⊢ (‖z x‖ ^ 2 + e) ^ 2 ≠ 0 -/ positivity))
  have A {e} (e0 : 0 < e) : ∫ x, F e x ≤ 4*Tk i f := by
    have t k : Tst fun x => z x k/(‖z x‖^2+e)*f x^2 := h.sq.ml (ContDiff.div (by fun_prop) ((s.norm_sq ℝ).add contDiff_const) fun x => by positivity)
    refine ((HI.of (I e0)).le (((h.T i).mul 4).add ((HI.sum univ fun k _ => (t k).z i k).mul 2)) fun x => ?_).trans (by simp)
    --> x : Cf n
    --> ⊢ F e x ≤ 4 * ∑ k, DD f i k x ^ 2 + 2 * ∑ i_1, DD (fun x => (z x).ofLp i_1 / (‖z x‖ ^ 2 + e) * f x ^ 2) i i_1 x
    have p : 0 < ‖z x‖^2+e := by positivity
    obtain ⟨r,hr⟩ : ∃ r, r = 1/(‖z x‖^2+e) := ⟨_,rfl⟩
    have d k : DD (fun x => z x k/(‖z x‖^2+e)*f x^2) i k x = (r-2*z x k^2*r^2)*f x^2+2*z x k*r*f x*DD f i k x := by
      refine (DDl (t k).df i k x).unique ?_
      --> ⊢ HasDerivAt (fun t => (z (x + t • ev i k)).ofLp k / (‖z (x + t • ev i k)‖ ^ 2 + e) * f (x + t • ev i k) ^ 2) (… + …) 0
      have a := (((hasDerivAt_id' (0:ℝ)).smul_const (EuclideanSpace.single k (1:ℝ))).const_add (z x)).norm_sq.add_const e
      --> a : HasDerivAt (fun x_1 => ‖z x + x_1 • EuclideanSpace.single k 1‖ ^ 2 + e) (2 * inner ℝ (z x + 0 • EuclideanSpace.single k 1) (1 • EuclideanSpace.single k 1)) 0
      have b := (((hasDerivAt_id' (0:ℝ)).const_add (z x k)).fun_div a (by positivity)).fun_mul ((DDl h.df i k x).fun_pow 2)
      refine (b.congr_deriv ?_).congr_of_eventuallyEq (.of_forall fun t => by simp [hz])
      --> ⊢ (1 * (‖z x + 0 • EuclideanSpace.single k 1‖ ^ 2 + e) - ((z x).ofLp k + 0) * (2 * inner ℝ (z x + 0 • EuclideanSpace.single k 1) (1 • EuclideanSpace.single k 1))) / (‖z x + 0 • EuclideanSpace.single k 1‖ ^ 2 + e) ^ 2 * f (x + 0 • ev i k) ^ 2 + ((z x).ofLp k + 0) / (‖z x + 0 • EuclideanSpace.single k 1‖ ^ 2 + e) * (↑2 * f (x + 0 • ev i k) ^ (2 - 1) * DD f i k x) = … + …
      simp [hr,EuclideanSpace.inner_single_right]; /-> ⊢ (‖z x‖ ^ 2 + e - (z x).ofLp k * (2 * (z x).ofLp k)) / (‖z x‖ ^ 2 + e) ^ 2 * f x ^ 2 + (z x).ofLp k / (‖z x‖ ^ 2 + e) * (2 * f x * DD f i k x) = ((‖z x‖ ^ 2 + e)⁻¹ - 2 * (z x).ofLp k ^ 2 * ((‖z x‖ ^ 2 + e) ^ 2)⁻¹) * f x ^ 2 + 2 * (z x).ofLp k * (‖z x‖ ^ 2 + e)⁻¹ * f x * DD f i k x -/ field_simp
    have a : ‖z x‖^2*r^2 ≤ r := by rw [hr]; field_simp; /-> ⊢ ‖z x‖ ^ 2 ≤ ‖z x‖ ^ 2 + e -/ linarith
    rw [show F e x = ‖z x‖^2*r^2*f x^2 by simp only [F,hr]; /-> ⊢ ‖z x‖ ^ 2 / (‖z x‖ ^ 2 + e) ^ 2 * f x ^ 2 = ‖z x‖ ^ 2 * (1 / (‖z x‖ ^ 2 + e)) ^ 2 * f x ^ 2 -/ field_simp]
    --> ⊢ ‖z x‖ ^ 2 * r ^ 2 * f x ^ 2 ≤ …
    simp only [d]
    --> ⊢ ‖z x‖ ^ 2 * r ^ 2 * f x ^ 2 ≤ 4 * ∑ k, DD f i k x ^ 2 + 2 * ∑ x_1, ((r - 2 * (z x).ofLp x_1 ^ 2 * r ^ 2) * f x ^ 2 + 2 * (z x).ofLp x_1 * r * f x * DD f i x_1 x)
    simp only [EuclideanSpace.norm_sq_eq,Real.norm_eq_abs,sq_abs,Fin.sum_univ_three] at a ⊢
    --> a : ((z x).ofLp 0 ^ 2 + (z x).ofLp 1 ^ 2 + (z x).ofLp 2 ^ 2) * r ^ 2 ≤ r
    --> ⊢ ((z x).ofLp 0 ^ 2 + (z x).ofLp 1 ^ 2 + (z x).ofLp 2 ^ 2) * r ^ 2 * f x ^ 2 ≤ 4 * (DD f i 0 x ^ 2 + DD f i 1 x ^ 2 + DD f i 2 x ^ 2) + 2 * ((r - 2 * (z x).ofLp 0 ^ 2 * r ^ 2) * f x ^ 2 + 2 * (z x).ofLp 0 * r * f x * DD f i 0 x + ((r - 2 * (z x).ofLp 1 ^ 2 * r ^ 2) * f x ^ 2 + 2 * (z x).ofLp 1 * r * f x * DD f i 1 x) + ((r - 2 * (z x).ofLp 2 ^ 2 * r ^ 2) * f x ^ 2 + 2 * (z x).ofLp 2 * r * f x * DD f i 2 x))
    have q k := sq_nonneg (2*DD f i k x+z x k*r*f x)
    --> q : ∀ (k : Fin 3), 0 ≤ (2 * DD f i k x + (z x).ofLp k * r * f x) ^ 2
    linarith [q 0,q 1,q 2,mul_le_mul_of_nonneg_right a (sq_nonneg (f x))]
  have e0 (m : ℕ) : (0:ℝ) < 1/(m+1) := by positivity
  have L x : Filter.Tendsto (fun m : ℕ => F (1/(m+1)) x) .atTop (nhds (f x^2/‖z x‖^2)) := by
    by_cases e : ‖z x‖ = 0
    --> e : ‖z x‖ = 0
    · simp [F,e]
    --> e : ¬‖z x‖ = 0
    rw [show f x^2/‖z x‖^2 = F 0 x by simp only [F,add_zero]; /-> ⊢ f x ^ 2 / ‖z x‖ ^ 2 = ‖z x‖ ^ 2 / (‖z x‖ ^ 2) ^ 2 * f x ^ 2 -/ field_simp]
    --> ⊢ Filter.Tendsto (fun m => F (1 / (↑m + 1)) x) Filter.atTop (nhds (F 0 x))
    exact (tendsto_const_nhds.div ((tendsto_one_div_add_atTop_nhds_zero_nat.const_add _).pow 2) (by rw [add_zero]; positivity)).mul_const _
  have B : ∫⁻ x, .ofReal (f x^2/‖z x‖^2) ≤ .ofReal (4*Tk i f) := by
    simp only [← (ENNReal.tendsto_ofReal (L _)).liminf_eq]
    --> ⊢ ∫⁻ (x : Cf n), Filter.liminf (fun a => ENNReal.ofReal (F (1 / (↑a + 1)) x)) Filter.atTop ≤ ENNReal.ofReal (4 * Tk i f)
    refine (lintegral_liminf_le' fun m => (I (e0 m)).aemeasurable.ennreal_ofReal).trans (Filter.liminf_le_of_frequently_le' (.of_forall fun m => ?_))
    --> m : ℕ  ⊢ ∫⁻ (a : Cf n), ENNReal.ofReal (F (1 / (↑m + 1)) a) ≤ ENNReal.ofReal (4 * Tk i f)
    rw [← ofReal_integral_eq_lintegral_ofReal (I (e0 m)) (.of_forall fun x => by simp only [F,Pi.zero_apply]; /-> x : Cf n  ⊢ 0 ≤ ‖z x‖ ^ 2 / (‖z x‖ ^ 2 + 1 / (↑m + 1)) ^ 2 * f x ^ 2 -/ positivity)]
    --> ⊢ ENNReal.ofReal (∫ (x : Cf n), F (1 / (↑m + 1)) x) ≤ ENNReal.ofReal (4 * Tk i f)
    exact ENNReal.ofReal_le_ofReal (A (e0 m))
  have p : 0 ≤ᵐ[volume] fun x => f x^2/‖z x‖^2 := .of_forall fun x => by dsimp; /-> x : Cf n  ⊢ 0 ≤ f x ^ 2 / ‖z x‖ ^ 2 -/ positivity
  have m : AEStronglyMeasurable (fun x => f x^2/‖z x‖^2) volume := (h.sq.c.measurable.div (cz.norm.pow 2).measurable).aestronglyMeasurable
  refine ⟨⟨m,(hasFiniteIntegral_iff_ofReal p).2 (B.trans_lt ENNReal.ofReal_lt_top)⟩,?_⟩
  --> ⊢ ∫ (x : Cf n), f x ^ 2 / ‖z x‖ ^ 2 ≤ 4 * Tk i f
  rw [integral_eq_lintegral_of_nonneg_ae p m]; /-> ⊢ (∫⁻ (a : Cf n), ENNReal.ofReal (f a ^ 2 / ‖z a‖ ^ 2)).toReal ≤ 4 * Tk i f -/ exact ENNReal.toReal_le_of_le_ofReal (by linarith [Tk0 i f]) B
def Sm (V : Cf n → ℝ) := (∀ f, Tst f → Integrable fun x => V x*f x^2) ∧ ∀ e > 0, ∃ C, ∀ f, Tst f → |∫ x, V x*f x^2| ≤ e*TT f+C*NN f
lemma Sm.con (c : ℝ) : Sm fun _ : Cf n => c := ⟨fun f h => (h.N.mul c).1,fun e e0 => ⟨|c|,fun f h => by
  --> ⊢ |∫ (x : Cf n), (fun x => c) x * f x ^ 2| ≤ e * TT f + |c| * NN f
  rw [(h.N.mul c).2,abs_mul,abs_of_nonneg (NN0 f)]; /-> ⊢ |c| * NN f ≤ e * TT f + |c| * NN f -/ nlinarith [TT0 f]⟩⟩
lemma Sm.add (a : Sm f) (b : Sm g) : Sm fun x => f x+g x := by
  simp only [Sm,add_mul]
  --> ⊢ (∀ (f_1 : Cf n → ℝ), Tst f_1 → Integrable (fun x => f x * f_1 x ^ 2 + g x * f_1 x ^ 2) volume) ∧ ∀ e > 0, ∃ C, ∀ (f_1 : Cf n → ℝ), Tst f_1 → |∫ (x : Cf n), f x * f_1 x ^ 2 + g x * f_1 x ^ 2| ≤ e * TT f_1 + C * NN f_1
  refine ⟨fun u h => (a.1 u h).add (b.1 u h),fun e e0 => ?_⟩
  --> e : ℝ;  e0 : e > 0
  obtain ⟨C,c⟩ := a.2 _ (half_pos e0); obtain ⟨D,d⟩ := b.2 _ (half_pos e0)
  --> C : ℝ
  --> c : ∀ (f_1 : Cf n → ℝ), Tst f_1 → |∫ (x : Cf n), f x * f_1 x ^ 2| ≤ e / 2 * TT f_1 + C * NN f_1
  --> D : ℝ;  d : ∀ (f : Cf n → ℝ), Tst f → |∫ (x : Cf n), g x * f x ^ 2| ≤ e / 2 * TT f + D * NN f
  refine ⟨C+D,fun u h => ?_⟩
  --> u : Cf n → ℝ;  h : Tst u  ⊢ |∫ (x : Cf n), f x * u x ^ 2 + g x * u x ^ 2| ≤ e * TT u + (C + D) * NN u
  rw [integral_add (a.1 u h) (b.1 u h)]; refine (abs_add_le _ _).trans ?_; /-> ⊢ |∫ (a : Cf n), f a * u a ^ 2 ∂volume| + |∫ (a : Cf n), g a * u a ^ 2 ∂volume| ≤ e * TT u + (C + D) * NN u -/ linarith [c u h,d u h]
lemma Sm.mul (a : Sm f) (r : ℝ) : Sm fun x => r*f x := by
  simp only [Sm,mul_assoc,integral_const_mul,abs_mul]
  --> ⊢ (∀ (f_1 : Cf n → ℝ), Tst f_1 → Integrable (fun x => r * (f x * f_1 x ^ 2)) volume) ∧ ∀ e > 0, ∃ C, ∀ (f_1 : Cf n → ℝ), Tst f_1 → |r| * |∫ (a : Cf n), f a * f_1 a ^ 2| ≤ e * TT f_1 + C * NN f_1
  refine ⟨fun u h => (a.1 u h).const_mul r,fun e e0 => ?_⟩
  --> e : ℝ;  e0 : e > 0
  obtain ⟨C,c⟩ := a.2 (e/(|r|+1)) (by positivity)
  --> C : ℝ
  --> c : ∀ (f_1 : Cf n → ℝ), Tst f_1 → |∫ (x : Cf n), f x * f_1 x ^ 2| ≤ e / (|r| + 1) * TT f_1 + C * NN f_1
  exact ⟨(|r|+1)*C,fun u h => (mul_le_mul (lt_add_one _).le (c u h) (abs_nonneg _) (by positivity)).trans_eq (by field_simp)⟩
lemma Sm.sub (a : Sm f) (b : Sm g) : Sm fun x => f x-g x := by simpa [sub_eq_add_neg] using a.add (b.mul (-1))
lemma Sm.sum {ι : Type} (s : Finset ι) {f : ι → Cf n → ℝ} (h : ∀ i, Sm (f i)) : Sm fun x => ∑ i ∈ s, f i x := by
  induction s using Finset.cons_induction with
  --> ⊢ Sm fun x => ∑ i ∈ ∅, f i x
  | empty => exact Sm.con 0
  --> i : ι;  h✝ : i ∉ s;  a : Sm fun x => ∑ i ∈ s, f i x  ⊢ Sm fun x => ∑ i ∈ cons i s h✝, f i x
  | cons i s _ a => simp only [sum_cons]; /-> ⊢ Sm fun x => f i x + ∑ i ∈ s, f i x -/ exact (h i).add a
lemma Sm.inv (i) (z : Cf n → Space) (s : ContDiff ℝ (⊤:ℕ∞) z) (hz : ∀ x k (t : ℝ), z (x+t • ev i k) = z x+t • EuclideanSpace.single k 1) : Sm fun x => 1/‖z x‖ := by
  have b {e : ℝ} (e0 : 0 < e) (f : Cf n → ℝ) x : ‖1/‖z x‖*f x^2‖ ≤ e/4*(f x^2/‖z x‖^2)+1/e*f x^2 := by
    rw [Real.norm_of_nonneg (by positivity)]
    --> ⊢ 1 / ‖z x‖ * f x ^ 2 ≤ e / 4 * (f x ^ 2 / ‖z x‖ ^ 2) + 1 / e * f x ^ 2
    have (r : ℝ) : r ≤ e/4*r^2+1/e := by field_simp; /-> ⊢ r * e * 4 ≤ r ^ 2 * e ^ 2 + 4 -/ nlinarith [sq_nonneg (e*r-2)]
    exact (mul_le_mul_of_nonneg_right (this _) (sq_nonneg _)).trans_eq (by ring)
  have I (e : ℝ) f (h : Tst f) := ((HI.of (hardy h i z s hz).1).mul (e/4)).add (h.N.mul (1/e))
  --> I : ∀ (e : ℝ) (f : Cf n → ℝ), Tst f → HI (fun x => e / 4 * (f x ^ 2 / ‖z x‖ ^ 2) + 1 / e * f x ^ 2) ((e / 4 * ∫ (x : Cf n), f x ^ 2 / ‖z x‖ ^ 2) + 1 / e * NN f)
  refine ⟨fun f h => (I 1 f h).1.mono' ((s.continuous.norm.measurable.const_div 1).mul h.sq.c.measurable).aestronglyMeasurable (.of_forall (b one_pos f)),fun e e0 => ⟨1/e,fun f h => ?_⟩⟩
  --> e : ℝ;  e0 : e > 0;  f : Cf n → ℝ;  h : Tst f
  --> ⊢ |∫ (x : Cf n), (fun x => 1 / ‖z x‖) x * f x ^ 2| ≤ e * TT f + 1 / e * NN f
  refine (norm_integral_le_of_norm_le (I e f h).1 (.of_forall (b e0 f))).trans ?_
  --> ⊢ ∫ (x : Cf n), e / 4 * (f x ^ 2 / ‖z x‖ ^ 2) + 1 / e * f x ^ 2 ≤ e * TT f + 1 / e * NN f
  have : Tk i f ≤ TT f := single_le_sum (fun i _ => Tk0 i f) (mem_univ i)
  rw [(I e f h).2]; /-> ⊢ (e / 4 * ∫ (x : Cf n), f x ^ 2 / ‖z x‖ ^ 2) + 1 / e * NN f ≤ e * TT f + 1 / e * NN f -/ nlinarith [(hardy h i z s hz).2]
lemma evc (i : Fin n) (c : Space) (x : Cf n) (k) (t : ℝ) : (x+t • ev i k) i-c = x i-c+t • EuclideanSpace.single k 1 := by simp [ev]; /-> ⊢ x i + t • EuclideanSpace.single k 1 - c = x i - c + t • EuclideanSpace.single k 1 -/ abel
lemma Sm.ee (i j : Fin n) : Sm fun x : Cf n => 1/‖x i-x j‖ := by
  by_cases e : j = i
  --> e : j = i
  · simpa [e] using Sm.con 0
  --> e : ¬j = i
  exact Sm.inv i _ (by fun_prop) fun x k t => by simp [ev,e]; /-> x : Cf n;  k : Fin 3;  t : ℝ  ⊢ x i + t • EuclideanSpace.single k 1 - x j = x i - x j + t • EuclideanSpace.single k 1 -/ abel
def Vn (x : Space) := ∑ a ∈ range 5, nz a*(1/‖x-WithLp.toLp 2 (Rn a)‖)
def VV (x : Cf n) := 1/2*∑ i, ∑ j, 1/‖x i-x j‖-∑ i, Vn (x i)+nuclearRepulsion nuclei
lemma Sm.vn (i : Fin n) : Sm fun x : Cf n => Vn (x i) := Sm.sum _ fun a => (Sm.inv i (fun x => x i-WithLp.toLp 2 (Rn a)) (by fun_prop) (evc i _)).mul _
lemma Sm.vv : Sm (VV (n := n)) := (((Sm.sum _ fun i => Sm.sum _ fun j => Sm.ee i j).mul _).sub (Sm.sum _ Sm.vn)).add (.con _)
lemma VVe (u) (x : Cf n) : (molecule n u nuclei).potential x = VV x := by
  have a y : (nuclei.map fun n => n.1/‖y-n.2‖).sum = Vn y := by
    have this (a) : Rn a = ![nx a,ny a,0] := by ext k; /-> k : Fin 3  ⊢ Rn a k = ![nx a, ny a, 0] k -/ fin_cases k <;> simp [Rn,nr]
    simp [Vn,nuclei,this,sum_range_succ,nx,ny,nz,div_eq_mul_inv,add_assoc]
  have b : ∑ i, ∑ j, 1/‖x i-x j‖ = (∑ i, ∑ j, if j < i then 1/‖x i-x j‖ else 0)+∑ j, ∑ i, if j < i then 1/‖x i-x j‖ else 0 := by
    simp only [← sum_add_distrib]; refine sum_congr rfl fun i _ => sum_congr rfl fun j _ => ?_
    --> i : Fin n;  x✝¹ : i ∈ univ;  j : Fin n;  x✝ : j ∈ univ
    --> ⊢ 1 / ‖x i - x j‖ = (if j < i then 1 / ‖x i - x j‖ else 0) + if i < j then 1 / ‖x j - x i‖ else 0
    rcases lt_trichotomy i j with h|h|h
    --> h : i < j
    · simp [h,h.not_gt,norm_sub_rev]
    --> h : i = j
    · simp [h]
    --> h : j < i
    · simp [h,h.not_gt]
  rw [sum_comm (f := fun j i => if j < i then 1/‖x i-x j‖ else 0)] at b
  --> b : ∑ i, ∑ j, 1 / ‖x i - x j‖ = … + ∑ y, ∑ x_1, if x_1 < y then 1 / ‖x y - x x_1‖ else 0
  simp only [← sum_filter,filter_gt_eq_Iio] at b
  --> b : ∑ i, ∑ j, 1 / ‖x i - x j‖ = ∑ x_1, ∑ x_2 < x_1, 1 / ‖x x_1 - x x_2‖ + ∑ x_1, ∑ x_2 < x_1, 1 / ‖x x_1 - x x_2‖
  simp only [molecule,coulomb,a,VV,b,sum_sub_distrib]; /-> ⊢ ∑ x_1, ∑ j < x_1, 1 / ‖x x_1 - x j‖ - ∑ x_1, Vn (x x_1) + nuclearRepulsion nuclei = 1 / 2 * (∑ x_1, ∑ j < x_1, 1 / ‖x x_1 - x j‖ + ∑ x_1, ∑ j < x_1, 1 / ‖x x_1 - x j‖) - ∑ x_1, Vn (x x_1) + nuclearRepulsion nuclei -/ ring
def Bf (E : ℝ) (f g : Cf n → ℝ) := ∫ x, (1/2*∑ i, ∑ k, DD f i k x*DD g i k x+(VV x-E)*(f x*g x))
lemma BI (E) (a : Tst f) (b : Tst g) : HI (fun x => 1/2*∑ i, ∑ k, DD f i k x*DD g i k x+(VV x-E)*(f x*g x)) (Bf E f g) := by
  have s := ((Sm.vv (n := n)).sub (.con E)).1
  --> s : ∀ (f : Cf n → ℝ), Tst f → Integrable (fun x => (fun x => VV x - E) x * f x ^ 2) volume
  refine .of (Integrable.add ((integrable_finset_sum _ fun i _ => integrable_finset_sum _ fun k _ => (b.dd i k).im (a.dd i k).c).const_mul _) ?_)
  --> ⊢ Integrable (fun x => (VV x - E) * (f x * g x)) volume
  exact ((((s _ (a.add b)).sub (s _ a)).sub (s _ b)).div_const 2).congr (.of_forall fun x => by simp; /-> x : Cf n  ⊢ ((VV x - E) * (f x + g x) ^ 2 - (VV x - E) * f x ^ 2 - (VV x - E) * g x ^ 2) / 2 = (VV x - E) * (f x * g x) -/ ring)
lemma Bq (E) (a : Tst f) : Bf E f f = 1/2*TT f+(∫ x, VV x*f x^2)+(-E)*NN f := by
  rw [← (((a.TT.mul _).add (.of (Sm.vv.1 f a))).add (a.N.mul _)).2,Bf]; simp only [← pow_two]; congr 1; ext x; /-> x : Cf n  ⊢ 1 / 2 * ∑ x_1, ∑ x_2, DD f x_1 x_2 x ^ 2 + (VV x - E) * f x ^ 2 = 1 / 2 * ∑ i, ∑ k, DD f i k x ^ 2 + VV x * f x ^ 2 + -E * f x ^ 2 -/ ring
lemma Ben (u) (f : Cf n → ℝ) : (molecule n u nuclei).energy f = Bf 0 f f := by
  simp only [Particles.energy,VVe,Bf]; congr 1; ext x
  --> x : Fin n → Space
  --> ⊢ kinetic (molecule n u nuclei).mass f x + VV x * f x ^ 2 = 1 / 2 * ∑ i, ∑ k, DD f i k x * DD f i k x + (VV x - 0) * (f x * f x)
  simp [kinetic,molecule,← sum_div,DD,ev,← pow_two]; /-> ⊢ (∑ i, ∑ i_1, (fderiv ℝ f x) (Pi.single i (EuclideanSpace.single i_1 1)) ^ 2) / 2 = 2⁻¹ * ∑ x_1, ∑ k, (fderiv ℝ f x) (Pi.single x_1 (EuclideanSpace.single k 1)) ^ 2 -/ ring
lemma Bbd (n E) : ∃ C ≥ 0, ∀ f : Cf n → ℝ, Tst f → TT f/4-C*NN f ≤ Bf E f f ∧ Bf E f f ≤ TT f+C*NN f := by
  obtain ⟨C,c⟩ := (Sm.vv (n := n)).2 (1/4) (by simp)
  --> C : ℝ;  c : ∀ (f : Cf n → ℝ), Tst f → |∫ (x : Cf n), VV x * f x ^ 2| ≤ 1 / 4 * TT f + C * NN f
  refine ⟨|C|+|E|,by positivity,fun f h => ?_⟩
  --> f : Cf n → ℝ;  h : Tst f
  --> ⊢ TT f / 4 - (|C| + |E|) * NN f ≤ Bf E f f ∧ Bf E f f ≤ TT f + (|C| + |E|) * NN f
  obtain ⟨a,b⟩ := abs_le.1 (c f h)
  --> a : -(1 / 4 * TT f + C * NN f) ≤ ∫ (x : Cf n), VV x * f x ^ 2
  --> b : ∫ (x : Cf n), VV x * f x ^ 2 ≤ 1 / 4 * TT f + C * NN f
  rw [Bq E h]; /-> ⊢ TT f / 4 - (|C| + |E|) * NN f ≤ (1 / 2 * TT f + ∫ (x : Cf n), VV x * f x ^ 2) + -E * NN f ∧ (1 / 2 * TT f + ∫ (x : Cf n), VV x * f x ^ 2) + -E * NN f ≤ TT f + (|C| + |E|) * NN f -/ constructor <;> nlinarith [NN0 f,TT0 f,le_abs_self C,le_abs_self E,neg_abs_le E]
def ins (i : Fin (n+1)) (t : X) (y : Cf n) : Cf (n+1) := i.insertNth (WithLp.toLp 2 t) y
@[simp] lemma ins1 (i t) (y : Cf n) : ins i t y i = WithLp.toLp 2 t := by simp [ins]
@[simp] lemma ins2 (i t j) (y : Cf n) : ins i t y (i.succAbove j) = y j := by simp [ins]
def insL (i : Fin (n+1)) : (X × Cf n) ≃L[ℝ] Cf (n+1) := LinearEquiv.toContinuousLinearEquiv <| LinearEquiv.symm
  { toFun x := ((x i).ofLp,fun j => x (i.succAbove j)), invFun z := ins i z.1 z.2, map_add' _ _ := rfl, map_smul' _ _ := rfl,
    left_inv x := Fin.insertNth_self_removeNth i x, right_inv z := by simp }
lemma insM (i : Fin (n+1)) : MeasurePreserving (insL i) (volume.prod volume) volume :=
  (volume_preserving_piFinSuccAbove (fun _ => Space) i).symm.comp ((PiLp.volume_preserving_toLp (Fin 3)).prod (.id volume))
variable {u : Cf (n+1) → ℝ}
lemma HI.sl {a} (h : HI u a) (i) : HI (fun y => ∫ t, u (ins i t y)) a ∧ HI (fun t => ∫ y, u (ins i t y)) a := by
  have I := (insM i).integrable_comp_of_integrable h.1
  --> I : Integrable (u ∘ ⇑(insL i)) (volume.prod volume)
  have e := ((insM i).integral_comp (insL i).toHomeomorph.measurableEmbedding u).trans h.2
  --> e : ∫ (x : X × Cf n), u ((insL i) x) ∂volume.prod volume = a
  exact ⟨⟨I.integral_prod_right,(integral_prod_symm _ I).symm.trans e⟩,I.integral_prod_left,(integral_prod _ I).symm.trans e⟩
lemma HI.pr {v : X → ℝ} {a b} (h : HI v a) (k : HI f b) (i) : HI (fun x : Cf (n+1) => v (x i).ofLp*f fun j => x (i.succAbove j)) (a*b) := by
  have m : MeasurePreserving (insL i).toHomeomorph.toMeasurableEquiv (volume.prod volume) volume := insM i
  exact ⟨m.symm.integrable_comp_of_integrable (h.1.mul_prod k.1),(m.symm.integral_comp' fun z => v z.1*f z.2).trans (by rw [integral_prod_mul,h.2,k.2])⟩
lemma Tst.s1 (h : Tst u) (i y) : Tst fun t => u (ins i t y) := ⟨h.s.comp ((insL i).contDiff.comp (contDiff_prodMk_left y)),
  .intro (h.k.image (f := fun x => (x i).ofLp) (by fun_prop)) fun t n => image_eq_zero_of_notMem_tsupport fun m => n ⟨_,m,by simp⟩⟩
lemma Tst.s2 (h : Tst u) (i t) : Tst fun y => u (ins i t y) := ⟨h.s.comp ((insL i).contDiff.comp (contDiff_prodMk_right t)),
  .intro (h.k.image (f := fun x j => x (i.succAbove j)) (by fun_prop)) fun t n => image_eq_zero_of_notMem_tsupport fun m => n ⟨_,m,by simp⟩⟩
lemma Tst.d1 (h : Tst u) (i y k t) : Dk (fun t => u (ins i t y)) k t = DD u i k (ins i t y) := by
  refine HasDerivAt.unique (((h.s1 i y).df t).hasFDerivAt.hasLineDerivAt _) ((DDl h.df i k _).congr_of_eventuallyEq (.of_forall fun s => congrArg u (funext ?_)))
  --> s : ℝ  ⊢ ∀ (x : Fin (n + 1)), ins i (t + s • Pi.single k 1) y x = (ins i t y + s • ev i k) x
  simp [Fin.forall_iff_succAbove i,ev]
lemma Tst.d2 (h : Tst u) (i y j k t) : DD (fun y => u (ins i t y)) j k y = DD u (i.succAbove j) k (ins i t y) := by
  refine (DDl (h.s2 i t).df j k y).unique ((DDl h.df _ k _).congr_of_eventuallyEq (.of_forall fun s => congrArg u (funext ?_)))
  --> s : ℝ  ⊢ ∀ (x : Fin (n + 1)), ins i t (y + s • ev j k) x = (ins i t y + s • ev (i.succAbove j) k) x
  simp [Fin.forall_iff_succAbove i,ev,Pi.single_apply]
def Re (i : Fin n) (x : Cf n) := ∑ j, 1/‖x i-x j‖
lemma Sm.re (i : Fin n) : Sm (Re i) := Sm.sum _ (Sm.ee i)
lemma Bsl (E) (h : Tst u) (i) : ∫ t, Bf E (fun y => u (ins i t y)) (fun y => u (ins i t y)) = Bf E u u+(-1/2)*Tk i u+(-1)*(∫ x, Re i x*u x^2)+∫ x, Vn (x i)*u x^2 := by
  rw [← (((((BI E h h).add ((h.T i).mul _)).add ((HI.of ((Sm.re i).1 u h)).mul _)).add (.of ((Sm.vn i).1 u h))).sl i).2.2]
  --> ⊢ … = ∫ (x : X), (fun t => ∫ (y : Cf n), 1 / 2 * ∑ i_1, ∑ k, DD u i_1 k (ins i t y) * DD u i_1 k (ins i t y) + (VV (ins i t y) - E) * (u (ins i t y) * u (ins i t y)) + -1 / 2 * ∑ k, DD u i k (ins i t y) ^ 2 + -1 * (Re i (ins i t y) * u (ins i t y) ^ 2) + (fun x => Vn (x i)) (ins i t y) * u (ins i t y) ^ 2) x
  unfold Bf; congr 1; ext t; congr 1; ext y
  --> t : X;  y : Cf n
  --> ⊢ 1 / 2 * ∑ i_1, ∑ k, DD (fun y => u (ins i t y)) i_1 k y * DD (fun y => u (ins i t y)) i_1 k y + (VV y - E) * ((fun y => u (ins i t y)) y * (fun y => u (ins i t y)) y) = …
  simp only [h.d2,VV,Re,Fin.sum_univ_succAbove _ i,ins1,ins2,sum_add_distrib,sub_self,norm_zero,div_zero,norm_sub_rev (WithLp.toLp 2 t),← pow_two]; ring
lemma bessel {u : Cf 17 → ℝ} (hu : Tst u) (P : Pauli 9 u) {h : X → ℝ} (m : MemLp h 2) :
    (∀ i, Integrable fun y => (∫ t, h t*u (ins i t y))^2) ∧ ∑ i, ∫ y, (∫ t, h t*u (ins i t y))^2 ≤ 2*(∫ t, h t^2)*NN u := by
  let A i y := ∫ t, h t*u (ins i t y)
  have cA i : Continuous (A i) := continuousOn_univ.1 <|
    continuousOn_integral_bilinear_of_locally_integrable_of_compact_support (ContinuousLinearMap.mul ℝ ℝ) (f := fun y t => u (ins i t y)) (g := h) (hu.k.image (f := fun x => (x i).ofLp) (by fun_prop))
      (hu.c.comp ((insL i).continuous.comp continuous_swap)).continuousOn (fun y t _ n => image_eq_zero_of_notMem_tsupport fun m => n ⟨_,m,by simp⟩) ((m.locallyIntegrable one_le_two).integrableOn_isCompact (hu.k.image (by fun_prop)))
  have IA i : Integrable fun y => A i y^2 := ((cA i).pow 2).integrable_of_hasCompactSupport (.intro (hu.k.image (f := fun x j => x (i.succAbove j)) (by fun_prop)) fun y n => by
    --> i : Fin (16 + 1);  y : Cf 16;  n : y ∉ (fun x j => x (i.succAbove j)) '' tsupport u
    --> ⊢ (A i ^ 2) y = 0
    have this (t) : u (ins i t y) = 0 := image_eq_zero_of_notMem_tsupport fun m => n ⟨_,m,by simp⟩
    simp [A,this])
  refine ⟨IA,?_⟩
  --> ⊢ ∑ i, ∫ (y : Cf 16), (∫ (t : X), h t * u (ins i t y)) ^ 2 ≤ (2 * ∫ (t : X), h t ^ 2) * NN u
  let p (i : Fin 17) (x : Cf 17) := h (x i).ofLp*A i fun j => x (i.succAbove j)
  have pp i : HI (fun x => p i x^2) ((∫ t, h t^2)*∫ y, A i y^2) := by simp only [p,mul_pow]; /-> ⊢ HI (fun x => h (x i).ofLp ^ 2 * (A i fun j => x (i.succAbove j)) ^ 2) … -/ exact (HI.of m.integrable_sq).pr (.of (IA i)) i
  have mp i : MemLp (p i) 2 := by
    have k : MeasurePreserving (insL i).toHomeomorph.toMeasurableEquiv (volume.prod volume) volume := insM i
    exact (memLp_two_iff_integrable_sq ((m.1.comp_fst.mul (cA i).aestronglyMeasurable.comp_snd).comp_measurePreserving k.symm)).2 (pp i).1
  have sl i {v : Cf 17 → ℝ} (mv : MemLp v 2) : HI (fun x => p i x*v x) (∫ y, A i y*∫ t, h t*v (ins i t y)) := by
    have I : Integrable fun x => p i x*v x := (mp i).integrable_mul mv
    refine ⟨I,((HI.of I).sl i).1.2.symm.trans ?_⟩
    --> ⊢ ∫ (x : Cf 16), (fun y => ∫ (t : X), p i (ins i t y) * v (ins i t y)) x = ∫ (y : Cf 16), …
    simp only [p,ins1,ins2,← integral_const_mul (A i _)]; congr! 4; /-> x✝¹ : Cf 16;  x✝ : X  ⊢ (h x✝ * A i fun j => x✝¹ j) * v (ins i x✝ x✝¹) = A i x✝¹ * (h x✝ * v (ins i x✝ x✝¹)) -/ ring
  have pu i : HI (fun x => p i x*u x) (∫ y, A i y^2) := by simp only [pow_two]; /-> ⊢ HI (fun x => p i x * u x) (∫ (y : Cf 16), A i y * A i y) -/ exact sl i (hu.c.memLp_of_hasCompactSupport hu.k)
  have o (i j : Fin 17) (e : i ≠ j) (s : i.val < 9 ↔ j.val < 9) : HI (fun x => p i x*p j x) 0 := by
    suffices ∀ y, ∫ t, h t*p j (ins i t y) = 0 by simpa [this] using sl i (mp j)
    intro y
    --> y : Cf 16
    let x (t s : X) : Cf 17 := Function.update (Function.update (ins i 0 y) i (WithLp.toLp 2 t)) j (WithLp.toLp 2 s)
    have a t : p j (ins i t y) = h (ins i 0 y j).ofLp*∫ s, h s*u (x t s) := by
      have : ins i t y = Function.update (ins i 0 y) i (WithLp.toLp 2 t) := by simp [ins]
      have b s (z : Cf 17) : ins j s (fun l => z (j.succAbove l)) = Function.update z j (WithLp.toLp 2 s) := Fin.insertNth_removeNth j _ z
      simp only [p,A,b]; /-> ⊢ h (ins i t y j).ofLp * ∫ (t_1 : X), h t_1 * u (Function.update (ins i t y) j (WithLp.toLp 2 t_1)) = … -/ rw [this,Function.update_of_ne e.symm]
    have w t r : u (x r t) = -u (x t r) := by
      rw [← P i j e s]; congr 1; funext l; simp only [x,Function.comp,Function.update_apply,Equiv.swap_apply_def]; /-> l : Fin 17  ⊢ (if l = j then WithLp.toLp 2 t else if l = i then WithLp.toLp 2 r else ins i 0 y l) = if (if l = i then j else if l = j then i else l) = j then WithLp.toLp 2 r else if (if l = i then j else if l = j then i else l) = i then WithLp.toLp 2 t else ins i 0 y (if l = i then j else if l = j then i else l) -/ grind
    have K l := hu.k.image (f := fun x => (x l).ofLp) (by fun_prop)
    --> K : ∀ (l : Fin 17), IsCompact ((fun x => (x l).ofLp) '' tsupport u)
    have L l := (m.locallyIntegrable one_le_two).integrableOn_isCompact (K l)
    --> L : ∀ (l : Fin 17), IntegrableOn h ((fun x => (x l).ofLp) '' tsupport u) volume
    have I : Integrable (fun z : X × X => h z.1*h z.2*u (x z.1 z.2)) (volume.prod volume) := by
      have := Integrable.mul_prod (L i) (L j); rw [Measure.prod_restrict] at this
      --> this : Integrable (fun z => h z.1 * h z.2) ((volume.prod volume).restrict (((fun x => (x i).ofLp) '' tsupport u) ×ˢ ((fun x => (x j).ofLp) '' tsupport u)))
      have cu := hu.c
      --> cu : Continuous u
      refine (IntegrableOn.mul_continuousOn this (Continuous.continuousOn (by simp only [x]; fun_prop)) ((K i).prod (K j))).integrable_of_forall_notMem_eq_zero fun z n => ?_
      --> z : X × X;  n : z ∉ ((fun x => (x i).ofLp) '' tsupport u) ×ˢ ((fun x => (x j).ofLp) '' tsupport u)
      --> ⊢ h z.1 * h z.2 * u (x z.1 z.2) = 0
      exact mul_eq_zero_of_right _ (image_eq_zero_of_notMem_tsupport fun m => n ⟨⟨_,m,by simp [x,e]⟩,_,m,by simp [x]⟩)
    have q := integral_integral_swap (f := fun t s => h t*h s*u (x t s)) I
    --> q : ∫ (x_1 : X), ∫ (y : X), h x_1 * h y * u (x x_1 y) ∂volume ∂volume = ∫ (y : X), ∫ (x_1 : X), h x_1 * h y * u (x x_1 y) ∂volume ∂volume
    have r : ∫ s, ∫ t, h t*h s*u (x t s) = -∫ t, ∫ s, h t*h s*u (x t s) := by
      simp only [← integral_neg]; congr 1; ext s; congr 1; ext t; rw [w]; /-> s t : X  ⊢ h t * h s * -u (x s t) = -(h s * h t * u (x s t)) -/ ring
    have z : ∫ t, ∫ s, h t*h s*u (x t s) = 0 := by linarith
    simp only [mul_assoc,integral_const_mul] at z
    --> z : ∫ (t : X), h t * ∫ (a : X), h a * u (x t a) = 0
    simp only [a]; generalize h (ins i 0 y j).ofLp = c
    --> c : ℝ  ⊢ ∫ (t : X), h t * (c * ∫ (s : X), h s * u (x t s)) = 0
    simp only [mul_left_comm _ c,integral_const_mul,z,mul_zero]
  have H0 : 0 ≤ ∫ t, h t^2 := by positivity
  generalize ∫ t, h t^2 = H at *
  --> H : ℝ;  pp : ∀ (i : Fin 17), HI (fun x => p i x ^ 2) (H * ∫ (y : Cf 16), A i y ^ 2);  H0 : 0 ≤ H
  --> ⊢ ∑ i, ∫ (y : Cf 16), (∫ (t : X), h t * u (ins i t y)) ^ 2 ≤ 2 * H * NN u
  have B (S : Finset (Fin 17)) (s : ∀ i ∈ S, ∀ j ∈ S, (i.val < 9 ↔ j.val < 9)) : ∑ i ∈ S, ∫ y, A i y^2 ≤ H*NN u := by
    have a : HI (fun x => ∑ i ∈ S, ∑ j ∈ S, p i x*p j x) (∑ i ∈ S, ∑ j ∈ S, if i = j then H*∫ y, A i y^2 else 0) := .sum _ fun i hi => .sum _ fun j hj => by
      --> i : Fin 17;  hi : i ∈ S;  j : Fin 17;  hj : j ∈ S
      --> ⊢ HI (fun x => p i x * p j x) (if i = j then H * ∫ (y : Cf 16), A i y ^ 2 else 0)
      split_ifs with e
      --> e : i = j  ⊢ HI (fun x => p i x * p j x) (H * ∫ (y : Cf 16), A i y ^ 2)
      · subst e; /-> hj : i ∈ S  ⊢ HI (fun x => p i x * p i x) (H * ∫ (y : Cf 16), A i y ^ 2) -/ simpa only [← pow_two] using pp i
      --> e : ¬i = j  ⊢ HI (fun x => p i x * p j x) 0
      · exact o i j e (s i hi j hj)
    simp only [← sum_mul_sum] at a
    --> a : HI (fun x => (∑ i ∈ S, p i x) * ∑ i ∈ S, p i x) …
    simp +contextual only [sum_ite_eq,if_true,← mul_sum] at a
    --> a : HI (fun x => (∑ i ∈ S, p i x) * ∑ i ∈ S, p i x) (H * ∑ i ∈ S, ∫ (y : Cf 16), A i y ^ 2)
    have b (t : ℝ) := ((HI.sum S fun i _ => pu i).mul (2*t)).le ((a.mul (t^2)).add hu.N) fun x => by
      --> t : ℝ;  x : Cf 17
      --> ⊢ 2 * t * ∑ i ∈ S, p i x * u x ≤ t ^ 2 * ((∑ i ∈ S, p i x) * ∑ i ∈ S, p i x) + u x ^ 2
      rw [← sum_mul]; /-> ⊢ 2 * t * ((∑ i ∈ S, p i x) * u x) ≤ t ^ 2 * ((∑ i ∈ S, p i x) * ∑ i ∈ S, p i x) + u x ^ 2 -/ linarith [sq_nonneg (t*∑ i ∈ S, p i x-u x)]
    --> b : ∀ (t : ℝ), 2 * t * ∑ i ∈ S, ∫ (y : Cf 16), A i y ^ 2 ≤ t ^ 2 * (H * ∑ i ∈ S, ∫ (y : Cf 16), A i y ^ 2) + NN u
    generalize ∑ i ∈ S, ∫ y, A i y^2 = r at b ⊢
    --> r : ℝ;  b : ∀ (t : ℝ), 2 * t * r ≤ t ^ 2 * (H * r) + NN u  ⊢ r ≤ H * NN u
    have := discrim_le_zero (a := H*r) (b := -2*r) (c := NN u) fun t => by linarith [b t]
    --> this : discrim (H * r) (-2 * r) (NN u) ≤ 0
    unfold discrim at this
    --> this : (-2 * r) ^ 2 - 4 * (H * r) * NN u ≤ 0
    have z := mul_nonneg H0 (NN0 u)
    --> z : 0 ≤ H * NN u
    by_contra! n; /-> n : H * NN u < r  ⊢ False -/ linarith [mul_lt_mul_of_pos_left n (z.trans_lt n)]
  have a := B {i | i.val < 9} (by simp +contextual); have b := B {i | ¬ i.val < 9} (by simp; /-> a : ∑ i with ↑i < 9, ∫ (y : Cf 16), A i y ^ 2 ≤ H * NN u  ⊢ ∀ (i : Fin 17), 9 ≤ ↑i → ∀ (j : Fin 17), 9 ≤ ↑j → (↑i < 9 ↔ ↑j < 9) -/ omega)
  --> a : ∑ i with ↑i < 9, ∫ (y : Cf 16), A i y ^ 2 ≤ H * NN u
  --> b : ∑ i with ¬↑i < 9, ∫ (y : Cf 16), A i y ^ 2 ≤ H * NN u
  have c := sum_filter_add_sum_filter_not univ (fun i : Fin 17 => i.val < 9) fun i => ∫ y, A i y^2
  --> c : (∑ x with ↑x < 9, ∫ (y : Cf 16), A x y ^ 2) + ∑ x with ¬↑x < 9, ∫ (y : Cf 16), A x y ^ 2 = ∑ x, ∫ (y : Cf 16), A x y ^ 2
  show ∑ i, ∫ y, A i y^2 ≤ _
  --> ⊢ ∑ i, ∫ (y : Cf 16), A i y ^ 2 ≤ 2 * H * NN u
  linarith
end
noncomputable section
open Finset Numerics MeasureTheory
variable {n : ℕ} {f g : Cf n → ℝ}
def pm (σ : Equiv.Perm (Fin n)) (f : Cf n → ℝ) : Cf n → ℝ := fun x => f (x ∘ σ)
def pL (σ : Equiv.Perm (Fin n)) : Cf n ≃L[ℝ] Cf n := (LinearEquiv.funCongrLeft ℝ Space σ).toContinuousLinearEquiv
lemma Tst.p (h : Tst f) (σ) : Tst (pm σ f) := ⟨h.s.comp (pL σ).contDiff,h.k.comp_homeomorph (pL σ).toHomeomorph⟩
lemma Tst.cm (h : Tst f) (c : ℝ) : Tst fun x => c*f x := h.ml contDiff_const
lemma Tst.sum {ι : Type} (s : Finset ι) {f : ι → Cf n → ℝ} (h : ∀ i, Tst (f i)) : Tst fun x => ∑ i ∈ s, f i x := by
  induction s using Finset.cons_induction with
  --> ⊢ Tst fun x => ∑ i ∈ ∅, f i x
  | empty => exact ⟨contDiff_const (c := 0),HasCompactSupport.zero⟩
  --> i : ι;  h✝ : i ∉ s;  a : Tst fun x => ∑ i ∈ s, f i x  ⊢ Tst fun x => ∑ i ∈ cons i s h✝, f i x
  | cons i s _ a => simp only [sum_cons]; /-> ⊢ Tst fun x => f i x + ∑ i ∈ s, f i x -/ exact (h i).add a
lemma pI (σ : Equiv.Perm (Fin n)) (f : Cf n → ℝ) : ∫ x : Cf n, f (x ∘ σ) = ∫ x, f x :=
  (volume_measurePreserving_piCongrLeft (fun _ => Space) σ).symm.integral_comp' f
lemma pD (h : Tst f) (σ i k x) : DD (pm σ f) (σ i) k x = DD f i k (x ∘ σ) :=
  (DDl (h.p σ).df _ k x).unique ((DDl h.df i k _).congr_of_eventuallyEq (.of_forall fun s => congrArg f (funext fun j => by simp [ev,Pi.single_apply])))
structure Form (b : (Cf n → ℝ) → (Cf n → ℝ) → ℝ) : Prop where
  sy f g : b f g = b g f
  ad {f g h} : Tst f → Tst g → Tst h → b f (fun x => g x+h x) = b f g+b f h
  sm (c : ℝ) f {g} : Tst g → b f (fun x => c*g x) = c*b f g
  iv σ {f g} : Tst f → Tst g → b (pm σ f) (pm σ g) = b f g
lemma formB (E) : Form (Bf (n := n) E) where
  sy f g := by simp only [Bf,mul_comm]
  ad {f g h} a b c := by
    --> ⊢ (Bf E f fun x => g x + h x) = Bf E f g + Bf E f h
    rw [← ((BI E a b).add (BI E a c)).2,Bf]; congr 1; ext x
    --> x : Cf n
    --> ⊢ 1 / 2 * ∑ i, ∑ k, DD f i k x * DD (fun x => g x + h x) i k x + (VV x - E) * (f x * (g x + h x)) = (fun x => 1 / 2 * ∑ i, ∑ k, DD f i k x * DD g i k x + (VV x - E) * (f x * g x) + (1 / 2 * ∑ i, ∑ k, DD f i k x * DD h i k x + (VV x - E) * (f x * h x))) x
    simp only [DD,fderiv_fun_add (b.df x) (c.df x),ContinuousLinearMap.add_apply,mul_add,sum_add_distrib]; /-> ⊢ 1 / 2 * ∑ x_1, ∑ x_2, (fderiv ℝ f x) (ev x_1 x_2) * (fderiv ℝ g x) (ev x_1 x_2) + 1 / 2 * ∑ x_1, ∑ x_2, (fderiv ℝ f x) (ev x_1 x_2) * (fderiv ℝ h x) (ev x_1 x_2) + ((VV x - E) * (f x * g x) + (VV x - E) * (f x * h x)) = 1 / 2 * ∑ i, ∑ k, (fderiv ℝ f x) (ev i k) * (fderiv ℝ g x) (ev i k) + (VV x - E) * (f x * g x) + (1 / 2 * ∑ i, ∑ k, (fderiv ℝ f x) (ev i k) * (fderiv ℝ h x) (ev i k) + (VV x - E) * (f x * h x)) -/ ring
  sm c f g h := by
    --> ⊢ (Bf E f fun x => c * g x) = c * Bf E f g
    rw [Bf,Bf,← integral_const_mul]; congr 1; ext x
    --> x : Cf n
    --> ⊢ 1 / 2 * ∑ i, ∑ k, DD f i k x * DD (fun x => c * g x) i k x + (VV x - E) * (f x * (c * g x)) = c * (1 / 2 * ∑ i, ∑ k, DD f i k x * DD g i k x + (VV x - E) * (f x * g x))
    simp only [DD,fderiv_const_mul (h.df x),ContinuousLinearMap.smul_apply,smul_eq_mul,mul_left_comm _ c,← mul_sum]; /-> ⊢ c * (1 / 2 * ∑ i, ∑ i_1, (fderiv ℝ f x) (ev i i_1) * (fderiv ℝ g x) (ev i i_1)) + c * ((VV x - E) * (f x * g x)) = c * (1 / 2 * ∑ i, ∑ k, (fderiv ℝ f x) (ev i k) * (fderiv ℝ g x) (ev i k) + (VV x - E) * (f x * g x)) -/ ring
  iv σ f g a b := by
    --> ⊢ Bf E (pm σ f) (pm σ g) = Bf E f g
    refine Eq.trans ?_ (pI σ _); unfold Bf; congr 1; ext x
    --> x : Cf n
    --> ⊢ 1 / 2 * ∑ i, ∑ k, DD (pm σ f) i k x * DD (pm σ g) i k x + (VV x - E) * (pm σ f x * pm σ g x) = 1 / 2 * ∑ i, ∑ k, DD f i k (x ∘ ⇑σ) * DD g i k (x ∘ ⇑σ) + (VV (x ∘ ⇑σ) - E) * (f (x ∘ ⇑σ) * g (x ∘ ⇑σ))
    have : VV (x ∘ σ) = VV x := by
      simp only [VV,Function.comp,Equiv.sum_comp σ fun i => Vn (x i),fun y => Equiv.sum_comp σ fun j => 1/‖y-x j‖,Equiv.sum_comp σ fun i => ∑ j, 1/‖x i-x j‖]
    rw [← Equiv.sum_comp σ,this]; /-> ⊢ 1 / 2 * ∑ i, ∑ k, DD (pm σ f) (σ i) k x * DD (pm σ g) (σ i) k x + (VV x - E) * (pm σ f x * pm σ g x) = … + (VV x - E) * (f (x ∘ ⇑σ) * g (x ∘ ⇑σ)) -/ simp only [pD a,pD b,pm]
def Nf (f g : Cf n → ℝ) := ∫ x, f x*g x
lemma Nff (f : Cf n → ℝ) : Nf f f = NN f := by simp only [Nf,NN,pow_two]
lemma formN : Form (Nf (n := n)) where
  sy f g := by simp only [Nf,mul_comm]
  ad a b c := by simp only [Nf,mul_add]; /-> ⊢ ∫ (x : Cf n), f✝ x * g✝ x + f✝ x * h✝ x = (∫ (x : Cf n), f✝ x * g✝ x) + ∫ (x : Cf n), f✝ x * h✝ x -/ exact integral_add (b.im a.c) (c.im a.c)
  sm c f g h := by simp only [Nf,mul_left_comm _ c,integral_const_mul]
  iv σ f g _ _ := pI σ fun x => f x*g x
open Equiv in
def As (i j : Fin n) (f : Cf n → ℝ) := ∀ x, f (x ∘ swap i j) = -f x
def An (i : Fin n) (S : Finset (Fin n)) (f : Cf n → ℝ) := fun x => f x+(-1)*∑ j ∈ S, pm (Equiv.swap i j) f x
lemma Tst.an (h : Tst f) (i S) : Tst (An i S f) := h.add ((Tst.sum _ fun _ => h.p _).cm _)
lemma As.cj {a b} (h : As a b f) (i j) (x : Cf n) : pm (Equiv.swap i j) f (x ∘ Equiv.swap a b) = -pm (Equiv.swap (Equiv.swap a b i) (Equiv.swap a b j)) f x := by
  unfold pm; rw [← h]; congr 1; funext l; /-> l : Fin n  ⊢ ((x ∘ ⇑(Equiv.swap a b)) ∘ ⇑(Equiv.swap i j)) l = ((x ∘ ⇑…) ∘ ⇑(Equiv.swap a b)) l -/ exact congrArg x ((Equiv.swap a b).injective.map_swap i j l)
lemma ssw {S : Finset (Fin n)} {a b} (h : a ∈ S ↔ b ∈ S) (f : Fin n → ℝ) : ∑ j ∈ S, f (Equiv.swap a b j) = ∑ j ∈ S, f j :=
  sum_equiv (Equiv.swap a b) (by grind) fun _ _ => rfl
lemma As.an {a b i S} (h : As a b f) (ia : i ≠ a) (ib : i ≠ b) (s : a ∈ S ↔ b ∈ S) : As a b (An i S f) := fun x => by
  --> ⊢ An i S f (x ∘ ⇑(Equiv.swap a b)) = -An i S f x
  simp only [An,h x,h.cj,Equiv.swap_apply_of_ne_of_ne ia ib,sum_neg_distrib,ssw s fun j => pm (Equiv.swap i j) f x]; /-> ⊢ -f x + -1 * -∑ j ∈ S, pm (Equiv.swap i j) f x = -(f x + -1 * ∑ j ∈ S, pm (Equiv.swap i j) f x) -/ ring
lemma anAs {i a} {S : Finset (Fin n)} (hi : i ∉ S) (ha : a ∈ S) (h : ∀ a ∈ S, ∀ b ∈ S, a ≠ b → As a b f) : As i a (An i S f) := fun x => by
  --> ⊢ An i S f (x ∘ ⇑(Equiv.swap i a)) = -An i S f x
  have e : ∑ j ∈ S.erase a, pm (Equiv.swap i j) f (x ∘ Equiv.swap i a) = ∑ j ∈ S.erase a, -pm (Equiv.swap i j) f x := sum_congr rfl fun j hj => by
    --> j : Fin n;  hj : j ∈ S.erase a
    --> ⊢ pm (Equiv.swap i j) f (x ∘ ⇑(Equiv.swap i a)) = -pm (Equiv.swap i j) f x
    obtain ⟨e,hj⟩ := mem_erase.1 hj
    --> e : j ≠ a;  hj : j ∈ S
    unfold pm; rw [← h j hj a ha e]; congr 1; funext l; simp only [Function.comp]; congr 1; clear h; /-> l : Fin n  ⊢ (Equiv.swap i a) ((Equiv.swap i j) l) = (Equiv.swap i j) ((Equiv.swap j a) l) -/ grind
  simp only [An,← add_sum_erase S _ ha,e,sum_neg_distrib]
  --> ⊢ f (x ∘ ⇑(Equiv.swap i a)) + -1 * (pm (Equiv.swap i a) f (x ∘ ⇑(Equiv.swap i a)) + -∑ x_1 ∈ S.erase a, pm (Equiv.swap i x_1) f x) = -(f x + -1 * (pm (Equiv.swap i a) f x + ∑ x_1 ∈ S.erase a, pm (Equiv.swap i x_1) f x))
  simp only [pm,Function.comp_def,Equiv.swap_apply_self]; /-> ⊢ (f fun x_1 => x ((Equiv.swap i a) x_1)) + -1 * ((f fun x_1 => x x_1) + -∑ x_1 ∈ S.erase a, f fun x_2 => x ((Equiv.swap i x_1) x_2)) = -(f x + -1 * ((f fun x_1 => x ((Equiv.swap i a) x_1)) + ∑ x_1 ∈ S.erase a, f fun x_2 => x ((Equiv.swap i x_1) x_2))) -/ ring
lemma anP {i : Fin n} {S u} (hS : ∀ j, j ∈ S ↔ j ≠ i ∧ (j.val < u ↔ i.val < u)) (h : ∀ a b : Fin n, a ≠ i → b ≠ i → a ≠ b → (a.val < u ↔ b.val < u) → As a b f) : Pauli u (An i S f) := by
  have k a (ha : a ∈ S) : As i a (An i S f) := anAs (by grind) ha (by grind)
  intro a b e s
  --> a b : Fin n;  e : a ≠ b;  s : ↑a < u ↔ ↑b < u
  --> ⊢ ∀ (x : Fin n → Space), An i S f (x ∘ ⇑(Equiv.swap a b)) = -An i S f x
  by_cases x : a = i
  --> x : a = i
  · rw [x]; /-> ⊢ ∀ (x : Fin n → Space), An i S f (x ∘ ⇑(Equiv.swap i b)) = -An i S f x -/ exact k b (by grind)
  --> x : ¬a = i
  by_cases y : b = i
  --> y : b = i
  · rw [y,Equiv.swap_comm]; /-> ⊢ ∀ (x : Fin n → Space), An i S f (x ∘ ⇑(Equiv.swap i a)) = -An i S f x -/ exact k a (by grind)
  --> y : ¬b = i
  exact (h a b x y e s).an (Ne.symm x) (Ne.symm y) (by grind)
section
variable {b : (Cf n → ℝ) → (Cf n → ℝ) → ℝ} (B : Form b)
include B
lemma Form.sum {ι : Type} (s : Finset ι) {g : ι → Cf n → ℝ} (hf : Tst f) (h : ∀ i, Tst (g i)) : b f (fun x => ∑ i ∈ s, g i x) = ∑ i ∈ s, b f (g i) := by
  induction s using Finset.cons_induction with
  --> ⊢ (b f fun x => ∑ i ∈ ∅, g i x) = ∑ i ∈ ∅, b f (g i)
  | empty => simpa using B.sm 0 f hf
  --> i : ι;  h✝ : i ∉ s;  a : (b f fun x => ∑ i ∈ s, g i x) = ∑ i ∈ s, b f (g i)
  --> ⊢ (b f fun x => ∑ i ∈ cons i s h✝, g i x) = ∑ i ∈ cons i s h✝, b f (g i)
  | cons i s _ a => simp only [sum_cons]; /-> ⊢ (b f fun x => g i x + ∑ i ∈ s, g i x) = b f (g i) + ∑ i ∈ s, b f (g i) -/ rw [B.ad hf (h i) (.sum s h),a]
lemma Form.q (x : Tst f) (y : Tst g) (t : ℝ) : b (fun x => f x+t*g x) (fun x => f x+t*g x) = b f f+2*t*b f g+t^2*b g g := by
  rw [B.ad (x.add (y.cm t)) x (y.cm t),B.sm _ _ y,B.sy _ f,B.sy _ g,B.ad x x (y.cm t),B.ad y x (y.cm t),B.sm _ _ y,B.sm _ _ y,B.sy g f]; /-> ⊢ b f f + t * b f g + t * (b f g + t * b g g) = b f f + 2 * t * b f g + t ^ 2 * b g g -/ ring
lemma Form.sc (x : Tst f) (t : ℝ) : b (fun x => t*f x) (fun x => t*f x) = t^2*b f f := by rw [B.sm _ _ x,B.sy,B.sm _ _ x]; /-> ⊢ t * (t * b f f) = t ^ 2 * b f f -/ ring
lemma Form.an (x : Tst f) (y : Tst g) (i S) : b f (An i S g) = b f g-∑ j ∈ S, b f (pm (Equiv.swap i j) g) := by
  have t := Tst.sum S fun j => y.p (Equiv.swap i j)
  --> t : Tst fun x => ∑ i_1 ∈ S, pm (Equiv.swap i i_1) g x
  unfold An; rw [B.ad x y (t.cm _),B.sm _ _ t,B.sum _ x fun _ => y.p _]; /-> ⊢ b f g + -1 * ∑ i_1 ∈ S, b f (pm (Equiv.swap i i_1) g) = b f g - ∑ j ∈ S, b f (pm (Equiv.swap i j) g) -/ ring
lemma Form.an2 (x : Tst f) {i} {S : Finset (Fin n)} (hi : i ∉ S) (h : ∀ a ∈ S, ∀ b ∈ S, a ≠ b → As a b f) : b (An i S f) (An i S f) = (S.card+1)*(b f f-∑ j ∈ S, b f (pm (Equiv.swap i j) f)) := by
  have t := x.an i S
  --> t : Tst (An i S f)
  have e j (hj : j ∈ S) : b (An i S f) (pm (Equiv.swap i j) f) = -b f (An i S f) := by
    rw [← B.iv (Equiv.swap i j) x t,show pm (Equiv.swap i j) (An i S f) = fun x => (-1)*An i S f x from funext fun x => by simp [pm,anAs hi hj h x],B.sm _ _ t,B.sy]; /-> ⊢ b (pm (Equiv.swap i j) f) (An i S f) = -(-1 * b (pm (Equiv.swap i j) f) (An i S f)) -/ ring
  rw [B.an t x,sum_congr rfl e,B.sy _ f,← B.an x x]; simp; /-> ⊢ b f (An i S f) + ↑(#S) * b f (An i S f) = (↑(#S) + 1) * b f (An i S f) -/ ring
end
def GrE (n u : ℕ) := (molecule n u nuclei).groundEnergy
lemma Pauli.cm {u} (p : Pauli u f) (c : ℝ) : Pauli u fun x => c*f x := fun i j a b x => by simp [p i j a b x]
lemma nrm {u} (h : Tst f) (p : Pauli u f) (z : 0 < NN f) : (molecule n u nuclei).IsState fun x => √(1/NN f)*f x := ⟨(h.cm _).s,(h.cm _).k,p.cm _,by
  --> ⊢ ∫ (x : Fin n → Space), (fun x => √(1 / NN f) * f x) x ^ 2 = 1
  simp only [mul_pow]; rw [(h.N.mul _).2,Real.sq_sqrt (by positivity)]; /-> ⊢ 1 / NN f * NN f = 1 -/ field_simp⟩
lemma NNp (h : Tst f) {x} (z : f x ≠ 0) : 0 < NN f := h.sq.c.integral_pos_of_hasCompactSupport_nonneg_nonzero h.sq.k (fun _ => sq_nonneg _) (pow_ne_zero 2 z)
lemma GEle {u} (h : Tst f) (p : Pauli u f) {E} (e : E ≤ GrE n u) : 0 ≤ Bf E f f := by
  by_cases! z : ∀ x, f x = 0
  --> z : ∀ (x : Cf n), f x = 0
  · simp [funext z,Bf,DD]
  --> z : ∃ x, f x ≠ 0
  obtain ⟨x,z⟩ := z; replace z := NNp h z
  --> x : Cf n;  z : 0 < NN f
  obtain ⟨C,-,c⟩ := Bbd n 0
  --> C : ℝ;  c : ∀ (f : Cf n → ℝ), Tst f → TT f / 4 - C * NN f ≤ Bf 0 f f ∧ Bf 0 f f ≤ TT f + C * NN f
  have := e.trans (csInf_le ⟨-C,by
    --> ⊢ -C ∈ lowerBounds ((molecule n u nuclei).energy '' {ψ | (molecule n u nuclei).IsState ψ})
    rintro _ ⟨g,⟨a,b,-,d⟩,rfl⟩; have := (c g ⟨a,b⟩).1; rw [NN,d] at this; rw [Ben]; linarith [TT0 g]⟩ ⟨_,nrm h p z,rfl⟩)
  --> this : E ≤ (molecule n u nuclei).energy fun x => √(1 / NN f) * f x
  rw [Ben,(formB 0).sc h,Real.sq_sqrt (by positivity),one_div_mul_eq_div,le_div_iff₀ z] at this
  --> this : E * NN f ≤ Bf 0 f f
  rw [Bq _ h] at this ⊢; /-> this : E * NN f ≤ (1 / 2 * TT f + ∫ (x : Cf n), VV x * f x ^ 2) + -0 * NN f  ⊢ 0 ≤ (1 / 2 * TT f + ∫ (x : Cf n), VV x * f x ^ 2) + -E * NN f -/ linarith
def Ex (n u : ℕ) := ∃ f : Cf n → ℝ, Tst f ∧ Pauli u f ∧ 0 < NN f
lemma GEex {u} (h : Ex n u) {e : ℝ} (e0 : 0 < e) : ∃ f : Cf n → ℝ, Tst f ∧ Pauli u f ∧ NN f = 1 ∧ Bf (GrE n u) f f < e := by
  obtain ⟨f,a,b,c⟩ := h
  --> f : Cf n → ℝ;  a : Tst f;  b : Pauli u f;  c : 0 < NN f
  obtain ⟨_,⟨g,⟨a,b,c,d⟩,rfl⟩,l⟩ := exists_lt_of_csInf_lt (Set.Nonempty.image (molecule n u nuclei).energy (s := {f | (molecule n u nuclei).IsState f}) ⟨_,nrm a b c⟩) (lt_add_of_pos_right (GrE n u) e0)
  --> g : (Fin n → Space) → ℝ;  a : ContDiff ℝ (↑⊤) g;  b : HasCompactSupport g
  --> c : (molecule n u nuclei).Allowed g;  d : ∫ (x : Fin n → Space), g x ^ 2 = 1
  --> l : (molecule n u nuclei).energy g < GrE n u + e
  refine ⟨g,⟨a,b⟩,c,d,?_⟩
  --> ⊢ Bf (GrE n u) g g < e
  rw [Ben] at l; rw [Bq _ ⟨a,b⟩,NN,d] at l ⊢; /-> l : (1 / 2 * TT g + ∫ (x : Cf n), VV x * g x ^ 2) + -0 * 1 < GrE n u + e  ⊢ (1 / 2 * TT g + ∫ (x : Cf n), VV x * g x ^ 2) + -GrE n u * 1 < e -/ linarith
lemma near {u} (h : Ex n u) (K : ℝ) (K0 : 0 ≤ K) {e : ℝ} (e0 : 0 < e) : ∃ f : Cf n → ℝ, Tst f ∧ Pauli u f ∧ NN f = 1 ∧ ∀ g, Tst g → Pauli u g → TT g+NN g ≤ K*(TT f+NN f) → |Bf (GrE n u) f g| ≤ e := by
  obtain ⟨C,C0,c⟩ := Bbd n (GrE n u)
  --> C : ℝ;  C0 : C ≥ 0
  --> c : ∀ (f : Cf n → ℝ), Tst f → TT f / 4 - C * NN f ≤ Bf (GrE n u) f f ∧ Bf (GrE n u) f f ≤ TT f + C * NN f
  obtain ⟨t,t0,ht⟩ := exists_pos_mul_lt e0 ((1+C)*(K*(5+4*C)))
  --> t : ℝ;  t0 : 0 < t;  ht : (1 + C) * (K * (5 + 4 * C)) * t < e
  obtain ⟨f,a,p,N,l⟩ := GEex h (lt_min one_pos (mul_pos t0 e0))
  --> f : Cf n → ℝ;  a : Tst f;  p : Pauli u f;  N : NN f = 1;  l : Bf (GrE n u) f f < min 1 (t * e)
  rw [lt_min_iff] at l
  --> l : Bf (GrE n u) f f < 1 ∧ Bf (GrE n u) f f < t * e
  refine ⟨f,a,p,N,fun g b q k => ?_⟩
  --> g : (Fin n → Space) → ℝ;  b : Tst g;  q : Pauli u g;  k : TT g + NN g ≤ K * (TT f + NN f)
  have T : TT f+NN f ≤ 5+4*C := by have := (c f a).1; rw [N] at this ⊢; /-> this : TT f / 4 - C * 1 ≤ Bf (GrE n u) f f  ⊢ TT f + 1 ≤ 5 + 4 * C -/ linarith
  have G : Bf (GrE n u) g g ≤ (1+C)*(K*(5+4*C)) := by
    grw [← T,← k]; /-> ⊢ Bf (GrE n u) g g ≤ (1 + C) * (TT g + NN g) -/ nlinarith [(c g b).2,TT0 g,NN0 g]
  have Q (t : ℝ) := GEle (u := u) (a.add (b.cm t)) (fun i j a b x => by simp only [p i j a b x,q i j a b x]; ring) le_rfl
  --> Q : ∀ (t : ℝ), 0 ≤ Bf (GrE n u) (fun x => f x + t * g x) fun x => f x + t * g x
  simp only [(formB _).q a b] at Q
  --> Q : ∀ (t : ℝ), 0 ≤ Bf (GrE n u) f f + 2 * t * Bf (GrE n u) f g + t ^ 2 * Bf (GrE n u) g g
  have := mul_le_mul_of_nonneg_left G (sq_nonneg t); have := mul_lt_mul_of_pos_left ht t0
  --> this✝ : t ^ 2 * Bf (GrE n u) g g ≤ t ^ 2 * ((1 + C) * (K * (5 + 4 * C)))
  --> this : t * ((1 + C) * (K * (5 + 4 * C)) * t) < t * e
  rw [abs_le]; /-> ⊢ -e ≤ Bf (GrE n u) f g ∧ Bf (GrE n u) f g ≤ e -/ constructor <;> refine le_of_mul_le_mul_left ?_ t0 <;> linarith [Q t,Q (-t)]
lemma Hsum {ι : Type} (s : Finset ι) {g : ι → Cf n → ℝ} (h : ∀ i, Tst (g i)) {K} (k : ∀ i, TT (g i)+NN (g i) ≤ K) : TT (fun x => ∑ i ∈ s, g i x)+NN (fun x => ∑ i ∈ s, g i x) ≤ s.card^2*K := by
  have t := Tst.sum s h
  --> t : Tst fun x => ∑ i ∈ s, g i x
  refine ((t.TT.add t.N).le ((HI.sum s fun i _ => (h i).TT.add (h i).N).mul s.card) fun x => ?_).trans ?_
  --> x : Cf n
  --> ⊢ ∑ i, ∑ k, DD (fun x => ∑ i ∈ s, g i x) i k x ^ 2 + (∑ i ∈ s, g i x) ^ 2 ≤ ↑(#s) * ∑ i ∈ s, (∑ i_1, ∑ k, DD (g i) i_1 k x ^ 2 + g i x ^ 2)
  · rw [sum_add_distrib,mul_add]; refine add_le_add ?_ sq_sum_le_card_mul_sum_sq
    --> ⊢ ∑ i, ∑ k, DD (fun x => ∑ i ∈ s, g i x) i k x ^ 2 ≤ ↑(#s) * ∑ x_1 ∈ s, ∑ i, ∑ k, DD (g x_1) i k x ^ 2
    rw [sum_comm (s := s),mul_sum]; refine sum_le_sum fun i _ => ?_
    --> i : Fin n;  x✝ : i ∈ univ
    --> ⊢ ∑ k, DD (fun x => ∑ i ∈ s, g i x) i k x ^ 2 ≤ ↑(#s) * ∑ x_1 ∈ s, ∑ k, DD (g x_1) i k x ^ 2
    rw [sum_comm (s := s),mul_sum]; refine sum_le_sum fun k _ => ?_
    --> k : Fin 3;  x✝ : k ∈ univ
    --> ⊢ DD (fun x => ∑ i ∈ s, g i x) i k x ^ 2 ≤ ↑(#s) * ∑ x_1 ∈ s, DD (g x_1) i k x ^ 2
    rw [DD,fderiv_fun_sum fun i _ => (h i).df x,ContinuousLinearMap.sum_apply]; /-> ⊢ (∑ i_1 ∈ s, (fderiv ℝ (g i_1) x) (ev i k)) ^ 2 ≤ ↑(#s) * ∑ x_1 ∈ s, DD (g x_1) i k x ^ 2 -/ exact sq_sum_le_card_mul_sum_sq
  --> ⊢ ↑(#s) * ∑ i ∈ s, (TT (g i) + NN (g i)) ≤ ↑(#s) ^ 2 * K
  · grw [sum_le_sum fun i _ => k i]; /-> ⊢ ↑(#s) * ∑ i ∈ s, K ≤ ↑(#s) ^ 2 * K -/ simp [pow_two,mul_assoc]
lemma bump {E : Type} [NormedAddCommGroup E] [NormedSpace ℝ E] [FiniteDimensional ℝ E] (c : E) : ∃ g : E → ℝ, Tst g ∧ g c = 1 ∧ ∀ x, g x ≠ 0 → dist x c < 1 :=
  let b : ContDiffBump c := ⟨1/2,1,by simp,by norm_num⟩
  ⟨b,⟨b.contDiff,b.hasCompactSupport⟩,b.one_of_mem_closedBall (by simp [b]),fun x h => b.support_eq.subset h⟩
lemma exs (n u) : Ex n u := by
  let c : Cf n := fun i => EuclideanSpace.single 0 (i.val:ℝ)
  obtain ⟨g,t,a,b⟩ := bump c
  --> g : Cf n → ℝ;  t : Tst g;  a : g c = 1;  b : ∀ (x : Cf n), g x ≠ 0 → dist x c < 1
  have T := Tst.sum univ fun σ : Equiv.Perm (Fin n) => (t.p σ).cm (σ.sign:ℤ)
  --> T : Tst fun x => ∑ i, ↑↑(Equiv.Perm.sign i) * pm i g x
  refine ⟨_,T,fun i j e _ x => ?_,NNp T (x := c) ?_⟩
  --> i j : Fin n;  e : i ≠ j;  x✝ : ↑i < u ↔ ↑j < u;  x : Fin n → Space
  --> ⊢ (fun x => ∑ i, ↑↑(Equiv.Perm.sign i) * pm i g x) (x ∘ ⇑(Equiv.swap i j)) = -(fun x => ∑ i, ↑↑(Equiv.Perm.sign i) * pm i g x) x
  · simp only [← sum_neg_distrib]
    --> ⊢ ∑ i_1, ↑↑(Equiv.Perm.sign i_1) * pm i_1 g (x ∘ ⇑(Equiv.swap i j)) = ∑ x_1, -(↑↑(Equiv.Perm.sign x_1) * pm x_1 g x)
    refine Fintype.sum_equiv (Equiv.mulLeft (Equiv.swap i j)) _ _ fun σ => ?_
    --> σ : Equiv.Perm (Fin n)
    --> ⊢ ↑↑(Equiv.Perm.sign σ) * pm σ g (x ∘ ⇑(Equiv.swap i j)) = -(↑↑(Equiv.Perm.sign ((Equiv.mulLeft (Equiv.swap i j)) σ)) * pm ((Equiv.mulLeft (Equiv.swap i j)) σ) g x)
    simp [pm,e,Function.comp_assoc]
  --> ⊢ ∑ i, ↑↑(Equiv.Perm.sign i) * pm i g c ≠ 0
  · rw [Fintype.sum_eq_single 1]
    --> ⊢ ↑↑(Equiv.Perm.sign 1) * pm 1 g c ≠ 0
    · simp [pm,a]
    --> ⊢ ∀ (x : Equiv.Perm (Fin n)), x ≠ 1 → ↑↑(Equiv.Perm.sign x) * pm x g c = 0
    refine fun σ h => mul_eq_zero_of_right _ ?_
    --> σ : Equiv.Perm (Fin n);  h : σ ≠ 1  ⊢ pm σ g c = 0
    by_contra z; refine h (Equiv.ext fun i => Fin.ext ?_)
    --> z : ¬pm σ g c = 0;  i : Fin n  ⊢ ↑(σ i) = ↑(1 i)
    have := (dist_pi_lt_iff one_pos).1 (b _ z) i
    --> this : dist ((c ∘ ⇑σ) i) (c i) < 1
    by_contra e; /-> e : ¬↑(σ i) = ↑(1 i)  ⊢ False -/ exact (Nat.pairwise_one_le_dist e).not_gt (by simpa [c] using this)
lemma spin : GrE 16 8 ≤ GrE 16 9 := …  -- left out, as it's proved elsewhere
lemma lower : GrE 17 9 ≤ GrE 16 8 := …  -- left out, as it's proved elsewhere
end
noncomputable section
open Finset Numerics MeasureTheory
variable {n : ℕ}
lemma nds (x y : Space) : ‖x-y‖ = √(ds x.ofLp y.ofLp) := by simp [EuclideanSpace.norm_eq,ds,Fin.sum_univ_three]
def sw (x : X) := (√(UU x))⁻¹
lemma sw2 (x) : sw x^2 = 1/UU x := by simp [sw,(UU0 x).le]
lemma sRo (a) : ContDiff ℝ (⊤:ℕ∞) (Ro a) := by unfold Ro rr rh; /-> ⊢ ContDiff ℝ ↑⊤ fun x => √((x 0 - nr a 0) ^ 2 + (x 1 - nr a 1) ^ 2 + (x 2 - nr a 2) ^ 2 + we a ^ 2) -/ exact ContDiff.sqrt (by fun_prop) fun x => by have := we0 a; /-> x : X;  this : 0 < we a  ⊢ (x 0 - nr a 0) ^ 2 + (x 1 - nr a 1) ^ 2 + (x 2 - nr a 2) ^ 2 + we a ^ 2 ≠ 0 -/ positivity
lemma ssw' : ContDiff ℝ (⊤:ℕ∞) sw := (ContDiff.sqrt (f := UU) ((ContDiff.sum fun a _ => contDiff_const.mul (contDiff_const.div (sRo a) fun x => (Ro0 a x).ne')).add contDiff_const) fun x => (UU0 x).ne').inv fun x => (Real.sqrt_pos.2 (UU0 x)).ne'
lemma dsw (x k) : HasDerivAt (fun t : ℝ => sw (x+t • Pi.single k 1)) (GU k x/UU x/2*sw x) 0 := by
  have r a : HasDerivAt (fun t : ℝ => Ro a (x+t • Pi.single k 1)) ((x k-nr a k)/Ro a x) 0 := by
    have p := Ro0 a x
    --> p : 0 < Ro a x
    have := ((((hasDerivAt_id' (0:ℝ)).const_mul (2*(x k-nr a k))).fun_add (hasDerivAt_pow 2 0)).const_add (Ro a x^2)).sqrt (by simp [p.ne'])
    --> this : HasDerivAt (fun y => √(Ro a x ^ 2 + (2 * (x k - nr a ↑k) * y + y ^ 2))) ((2 * (x k - nr a ↑k) * 1 + ↑2 * 0 ^ (2 - 1)) / (2 * √(Ro a x ^ 2 + (2 * (x k - nr a ↑k) * 0 + 0 ^ 2)))) 0
    refine (this.congr_deriv (by simp [p.le]; ring)).congr_of_eventuallyEq (.of_forall fun t => congrArg Real.sqrt ?_)
    --> t : ℝ
    --> ⊢ ((x + t • Pi.single k 1) 0 - nr a 0) ^ 2 + ((x + t • Pi.single k 1) 1 - nr a 1) ^ 2 + ((x + t • Pi.single k 1) 2 - nr a 2) ^ 2 + we a ^ 2 = Ro a x ^ 2 + (2 * (x k - nr a ↑k) * t + t ^ 2)
    fin_cases k <;> simp [Ro,rr2] <;> ring
  have u : HasDerivAt (fun t : ℝ => UU (x+t • Pi.single k 1)) (-GU k x) 0 := by
    rw [GU,← sum_neg_distrib]
    --> ⊢ HasDerivAt … (∑ x_1 ∈ range 3, -(wc x_1 * (1 / Ro x_1 x * (1 / Ro x_1 x) * (1 / Ro x_1 x) * (x k - nr x_1 ↑k)))) 0
    exact (HasDerivAt.fun_sum fun a _ => (((hasDerivAt_const _ 1).fun_div (r a) (Ro0 _ _).ne').const_mul (wc a)).congr_deriv (by simp; ring)).add_const _
  exact ((u.sqrt (UU0 _).ne').inv (Real.sqrt_pos.2 (UU0 _)).ne').congr_deriv (by simp [(UU0 x).le,sw]; /-> ⊢ -(-GU k x / (2 * √(UU x))) / UU x = GU k x / UU x / 2 * (√(UU x))⁻¹ -/ ring)
lemma Rob (a x) : 0.05 ≤ Ro a x ∧ ∀ k : Fin 3, |x k-nr a k| ≤ Ro a x := by
  have e : 0.05^2 ≤ we a^2 := by unfold we; /-> ⊢ 5e-2 ^ 2 ≤ (if a = 0 then 0.18 else if a = 1 then 5e-2 else 0.1) ^ 2 -/ split_ifs <;> norm_num
  have := sq_nonneg (x 0-nr a 0); have := sq_nonneg (x 1-nr a 1); have := sq_nonneg (x 2-nr a 2)
  --> this✝¹ : 0 ≤ (x 0 - nr a 0) ^ 2;  this✝ : 0 ≤ (x 1 - nr a 1) ^ 2;  this : 0 ≤ (x 2 - nr a 2) ^ 2
  exact ⟨Real.le_sqrt_of_sq_le (by linarith),fun k => Real.abs_le_sqrt (by fin_cases k <;> simp <;> linarith)⟩
lemma swb (x) : 0.001 ≤ sw x^2 ∧ sw x^2 ≤ 10000 := by
  have u : UU x ≤ ∑ a ∈ range 3, wc a*(1/0.05)+0.0001 := by unfold UU; gcongr with a; exact (wc0 a).le; /-> a : ℕ;  a✝ : a ∈ range 3  ⊢ 5e-2 ≤ Ro a x -/ exact (Rob ..).1
  conv_rhs at u => norm_num [sum_range_succ,wc]
  --> u : UU x ≤ 2330001 / 10000
  rw [sw2,le_div_iff₀ (UU0 x),div_le_iff₀ (UU0 x)]; /-> ⊢ 1e-3 * UU x ≤ 1 ∧ 1 ≤ 10000 * UU x -/ constructor <;> linarith [UU1 x]
lemma GUb (k x) : (GU k x/UU x)^2 ≤ 20^2 := by
  have U := UU0 x
  --> U : 0 < UU x
  rw [← sq_abs]; gcongr 1
  --> ⊢ |GU k x / UU x| ≤ 20
  rw [abs_div, abs_of_pos U, div_le_iff₀ U, UU, mul_add, mul_sum]
  --> ⊢ |GU k x| ≤ ∑ i ∈ range 3, 20 * (wc i * (1 / Ro i x)) + 20 * 1e-4
  refine le_add_of_le_of_nonneg ((abs_sum_le_sum_abs _ _).trans (sum_le_sum fun a _ => ?_)) (by norm_num)
  --> a : ℕ;  x✝ : a ∈ range 3
  --> ⊢ |wc a * (1 / Ro a x * (1 / Ro a x) * (1 / Ro a x) * (x k - nr a ↑k))| ≤ 20 * (wc a * (1 / Ro a x))
  have := wc0 a; have R := Ro0 a x
  --> this : 0 < wc a;  R : 0 < Ro a x
  rw [← mul_assoc, abs_mul, abs_of_pos (by positivity)]
  --> ⊢ wc a * (1 / Ro a x * (1 / Ro a x) * (1 / Ro a x)) * |x k - nr a ↑k| ≤ 20 * (wc a * (1 / Ro a x))
  calc _ ≤ wc a*(1/Ro a x*(1/Ro a x)*(1/Ro a x))*Ro a x := by gcongr; /-> ⊢ |x k - nr a ↑k| ≤ Ro a x -/ exact (Rob ..).2 k
    _ = 1/Ro a x*(wc a*(1/Ro a x)) := by field_simp
    _ ≤ _ := by gcongr; rw [div_le_iff₀ R]; /-> ⊢ 1 ≤ 20 * Ro a x -/ linarith [(Rob a x).1]
def SW (i : Fin n) (f : Cf n → ℝ) := fun x : Cf n => sw (x i).ofLp*f x
lemma sswi (i : Fin n) : ContDiff ℝ (⊤:ℕ∞) fun x : Cf n => sw (x i).ofLp := ssw'.comp (by fun_prop)
variable {f : Cf n → ℝ}
lemma Tst.w (h : Tst f) (i) : Tst (SW i f) := h.ml (sswi i)
lemma SWd (h : Tst f) (i j k x) : DD (SW i f) j k x = sw (x i).ofLp*(DD f j k x+(if j = i then GU k (x i).ofLp/UU (x i).ofLp else 0)/2*f x) := by
  have d := (sswi i).differentiable (by simp)
  --> d : Differentiable ℝ fun x => sw (x i).ofLp
  have a := DDl d j k x
  --> a : HasDerivAt (fun t => sw ((x + t • ev j k) i).ofLp) (DD (fun x => sw (x i).ofLp) j k x) 0
  unfold SW; rw [DDm d h.df]; split_ifs with e
  --> e : j = i
  --> ⊢ DD (fun x => sw (x i).ofLp) j k x * f x + sw (x i).ofLp * DD f j k x = sw (x i).ofLp * (DD f j k x + GU k (x i).ofLp / UU (x i).ofLp / 2 * f x)
  · rw [a.unique ((dsw (x i).ofLp k).congr_of_eventuallyEq (.of_forall fun t => by simp [ev,e]))]; /-> ⊢ GU k (x i).ofLp / UU (x i).ofLp / 2 * sw (x i).ofLp * f x + sw (x i).ofLp * DD f j k x = … -/ ring
  --> e : ¬j = i
  --> ⊢ DD (fun x => sw (x i).ofLp) j k x * f x + sw (x i).ofLp * DD f j k x = sw (x i).ofLp * (DD f j k x + 0 / 2 * f x)
  · rw [a.unique ((hasDerivAt_const _ (sw (x i).ofLp)).congr_of_eventuallyEq (.of_forall fun t => by simp [ev,e]))]; /-> ⊢ 0 * f x + sw (x i).ofLp * DD f j k x = sw (x i).ofLp * (DD f j k x + 0 / 2 * f x) -/ ring
lemma SWb (h : Tst f) (i) : TT (SW i f)+NN (SW i f) ≤ 10000000*(n+1)*(TT f+NN f) := by
  have a := (h.w i).N.le (h.N.mul 10000) fun x => by rw [SW,mul_pow]; gcongr; /-> x : Cf n  ⊢ sw (x i).ofLp ^ 2 ≤ 10000 -/ exact (swb _).2
  --> a : NN (SW i f) ≤ 10000 * NN f
  have b := (h.w i).TT.le ((h.TT.mul 20000).add (h.N.mul (n*6000000))) fun x => by
    --> x : Cf n
    --> ⊢ ∑ i_1, ∑ k, DD (SW i f) i_1 k x ^ 2 ≤ 20000 * ∑ i, ∑ k, DD f i k x ^ 2 + ↑n * 6000000 * f x ^ 2
    refine (sum_le_sum fun j _ => sum_le_sum fun k _ => (?_ : _ ≤ 10000*(2*DD f j k x^2+200*f x^2))).trans_eq (by simp [← mul_sum,sum_add_distrib]; /-> ⊢ 10000 * (2 * ∑ i, ∑ i_1, DD f i i_1 x ^ 2 + ↑n * (3 * (200 * f x ^ 2))) = … -/ ring)
    --> j : Fin n;  x✝¹ : j ∈ univ;  k : Fin 3;  x✝ : k ∈ univ
    --> ⊢ DD (SW i f) j k x ^ 2 ≤ 10000 * (2 * DD f j k x ^ 2 + 200 * f x ^ 2)
    rw [SWd h,mul_pow]; refine mul_le_mul (swb _).2 ?_ (sq_nonneg _) (by simp)
    --> ⊢ (DD f j k x + (if j = i then GU k (x i).ofLp / UU (x i).ofLp else 0) / 2 * f x) ^ 2 ≤ 2 * DD f j k x ^ 2 + 200 * f x ^ 2
    have (g : ℝ) (h : g^2 ≤ 20^2) : (DD f j k x+g/2*f x)^2 ≤ 2*DD f j k x^2+200*f x^2 := by linarith [sq_nonneg (DD f j k x-g/2*f x),mul_le_mul_of_nonneg_right h (sq_nonneg (f x))]
    apply this; split_ifs; exact GUb ..; /-> h✝ : ¬j = i  ⊢ 0 ^ 2 ≤ 20 ^ 2 -/ norm_num
  --> b : TT (SW i f) ≤ 20000 * TT f + ↑n * 6000000 * NN f
  linarith [TT0 f,NN0 f,mul_nonneg n.cast_nonneg (TT0 f),mul_nonneg n.cast_nonneg (NN0 f)]
lemma upper (F : Facts) (O : OneBody) : GrE 16 8-GrE 17 9 ≤ par 0 := by
  by_contra! l
  --> l : par 0 < GrE 16 8 - GrE 17 9  ⊢ False
  obtain ⟨f,t,p,N,h⟩ := near (exs 17 9) (17^2*180000000^2) (by positivity) (e := (GrE 16 8-GrE 17 9-par 0)/100) (by linarith)
  --> f : Cf 17 → ℝ;  t : Tst f;  p : Pauli 9 f;  N : NN f = 1
  --> h : ∀ (g : (Fin 17 → Space) → ℝ), Tst g → Pauli 9 g → TT g + NN g ≤ 17 ^ 2 * 180000000 ^ 2 * (TT f + NN f) → |Bf (GrE 17 9) f g| ≤ (GrE 16 8 - GrE 17 9 - par 0) / 100
  have T i := (t.w i).w i
  --> T : ∀ (i : Fin 17), Tst (SW i (SW i f))
  replace h := (le_abs_self _).trans <| h _ (Tst.sum univ T) (fun a b e s x => by
    --> a b : Fin 17;  e : a ≠ b;  s : ↑a < 9 ↔ ↑b < 9;  x : Fin 17 → Space
    --> ⊢ ∑ i, SW i (SW i f) (x ∘ ⇑(Equiv.swap a b)) = -∑ i, SW i (SW i f) x
    simp only [SW,p a b e s x,mul_neg,sum_neg_distrib,neg_inj]
    --> ⊢ ∑ x_1, sw ((x ∘ ⇑(Equiv.swap a b)) x_1).ofLp * (sw ((x ∘ ⇑(Equiv.swap a b)) x_1).ofLp * f x) = ∑ i, sw (x i).ofLp * (sw (x i).ofLp * f x)
    exact Equiv.sum_comp (Equiv.swap a b) fun i => sw (x i).ofLp*(sw (x i).ofLp*f x))
    ((Hsum _ T (K := 180000000^2*(TT f+NN f)) fun i => by have a := SWb t i; have b := SWb (t.w i) i; push_cast at a b; linarith).trans (by simp; /-> ⊢ 17 ^ 2 * (180000000 ^ 2 * (TT f + NN f)) ≤ 17 ^ 2 * 180000000 ^ 2 * (TT f + NN f) -/ linarith))
  --> h : (Bf (GrE 17 9) f fun x => ∑ i, SW i (SW i f) x) ≤ (GrE 16 8 - GrE 17 9 - par 0) / 100
  rw [(formB _).sum _ t T] at h
  --> h : ∑ i, Bf (GrE 17 9) f (SW i (SW i f)) ≤ (GrE 16 8 - GrE 17 9 - par 0) / 100
  obtain ⟨ι,_,g,mg,tr,O⟩ := O
  --> ι : Type;  w✝ : Fintype ι;  g : ι → X → ℝ;  mg : ∀ (i : ι), MemLp (g i) 2 volume
  --> tr : (2 * ∑ i, ∫ (x : X), g i x ^ 2 / UU x) + CC ≤ 17 * par 1
  --> O : ∀ (u : X → ℝ), Tst u → ∫ (x : X), QQ x * u x ^ 2 ≤ ((0.4992 * ∫ (x : X), GS u x) + par 2 * ∫ (x : X), u x ^ 2) + ∑ i, (∫ (x : X), g i x * u x) ^ 2
  have B a := bessel t p (h := fun x => g a x*sw x) ((mg a).of_le_mul (c := 100) ((mg a).1.mul ssw'.continuous.aestronglyMeasurable) (.of_forall fun x => by
    --> a : ι;  x : X  ⊢ ‖g a x * sw x‖ ≤ 100 * ‖g a x‖
    rw [norm_mul,mul_comm]; gcongr; /-> ⊢ ‖sw x‖ ≤ 100 -/ exact abs_le_of_sq_le_sq (by linarith [(swb x).2]) (by simp)))
  --> B : ∀ (a : ι), (∀ (i : Fin (16 + 1)), Integrable (fun y => (∫ (t : X), g a t * sw t * f (ins i t y)) ^ 2) volume) ∧ ∑ i, ∫ (y : Cf 16), (∫ (t : X), g a t * sw t * f (ins i t y)) ^ 2 ≤ (2 * ∫ (t : X), (g a t * sw t) ^ 2) * NN f
  have W i := (HI.of ((t.w i).sq.im (v := fun x : Cf 17 => WU (x i).ofLp) (by fun_prop))).add ((HI.of ((Sm.re i).1 _ (t.w i))).mul (-1))
  --> W : ∀ (i : Fin 17), HI (fun x => WU (x i).ofLp * SW i f x ^ 2 + -1 * (Re i x * SW i f x ^ 2)) ((∫ (x : Cf 17), WU (x i).ofLp * SW i f x ^ 2) + -1 * ∫ (x : Cf 17), Re i x * SW i f x ^ 2)
  have W' := HI.sum univ fun i _ => W i
  --> W' : HI (fun x => ∑ i, (WU (x i).ofLp * SW i f x ^ 2 + -1 * (Re i x * SW i f x ^ 2))) (∑ i, ((∫ (x : Cf 17), WU (x i).ofLp * SW i f x ^ 2) + -1 * ∫ (x : Cf 17), Re i x * SW i f x ^ 2))
  have ae : ∀ᵐ x : Cf 17, ∀ i j, i ≠ j → 0 < ds (x i).ofLp (x j).ofLp := by
    simp only [ae_all_iff]; intro i j e
    --> i j : Fin 17;  e : i ≠ j  ⊢ ∀ᵐ (a : Cf 17), 0 < ds (a i).ofLp (a j).ofLp
    let L : Cf 17 →ₗ[ℝ] Space := (LinearMap.proj i : Cf 17 →ₗ[ℝ] Space)-(LinearMap.proj j : Cf 17 →ₗ[ℝ] Space)
    refine measure_mono_null (fun x hx => ?_) (Measure.addHaar_submodule volume (LinearMap.ker L) fun h => ?_)
    --> x : Cf 17;  hx : x ∈ {x | (fun a => 0 < ds (a i).ofLp (a j).ofLp) x}ᶜ  ⊢ x ∈ ↑L.ker
    · exact norm_eq_zero.1 ((nds (x i) (x j)).trans (Real.sqrt_eq_zero_of_nonpos (not_lt.1 hx)))
    --> h : L.ker = ⊤  ⊢ False
    · have : ev i 0 ∈ LinearMap.ker L := h ▸ Submodule.mem_top
      simp [L,ev,e] at this
  have P := integral_mono_ae W'.1 (t.N.mul CC).1 (ae.mono fun x hx => by
    --> x : Cf 17;  hx : ∀ (i j : Fin 17), i ≠ j → 0 < ds (x i).ofLp (x j).ofLp
    --> ⊢ (fun x => ∑ i, (WU (x i).ofLp * SW i f x ^ 2 + -1 * (Re i x * SW i f x ^ 2))) x ≤ (fun x => CC * f x ^ 2) x
    refine le_of_eq_of_le ?_ (mul_le_mul_of_nonneg_right (pairs F (fun i => (x i).ofLp) hx) (sq_nonneg (f x)))
    --> ⊢ … = (∑ i, (WU (x i).ofLp - ∑ l, 1 / √(ds (x i).ofLp (x l).ofLp)) / UU (x i).ofLp) * f x ^ 2
    rw [sum_mul]; refine sum_congr rfl fun i _ => ?_
    --> i : Fin 17;  x✝ : i ∈ univ
    --> ⊢ WU (x i).ofLp * SW i f x ^ 2 + -1 * (Re i x * SW i f x ^ 2) = … * f x ^ 2
    simp only [SW,mul_pow,sw2,Re,nds]; /-> ⊢ WU (x i).ofLp * (1 / UU (x i).ofLp * f x ^ 2) + -1 * ((∑ x_1, 1 / √(ds (x i).ofLp (x x_1).ofLp)) * (1 / UU (x i).ofLp * f x ^ 2)) = (WU (x i).ofLp - ∑ x_1, 1 / √(ds (x i).ofLp (x x_1).ofLp)) / UU (x i).ofLp * f x ^ 2 -/ ring)
  --> P : ∫ (x : Cf 17), ∑ i, (WU (x i).ofLp * SW i f x ^ 2 + -1 * (Re i x * SW i f x ^ 2)) ≤ ∫ (x : Cf 17), CC * f x ^ 2
  rw [W'.2,(t.N.mul CC).2,N] at P
  --> P : ∑ i, ((∫ (x : Cf 17), WU (x i).ofLp * SW i f x ^ 2) + -1 * ∫ (x : Cf 17), Re i x * SW i f x ^ 2) ≤ CC * 1
  have K i : (GrE 16 8-GrE 17 9-par 0)*0.001+par 1 ≤ Bf (GrE 17 9) f (SW i (SW i f))+((∫ x, WU (x i).ofLp*SW i f x^2)+(-1)*∫ x, Re i x*SW i f x^2)+∑ a, ∫ y, (∫ z, g a z*sw z*f (ins i z y))^2 := by
    have u := t.w i
    --> u : Tst (SW i f)
    have Q := HI.of (u.sq.im (v := fun x : Cf 17 => QQ (x i).ofLp) (by fun_prop))
    --> Q : HI (fun x => QQ (x i).ofLp * SW i f x ^ 2) (∫ (x : Cf 17), QQ (x i).ofLp * SW i f x ^ 2)
    have o := (Q.sl i).1.le (((((u.T i).sl i).1.mul 0.4992).add ((u.N.sl i).1.mul (par 2))).add (HI.sum univ fun a _ => .of ((B a).1 i))) fun y => by
      --> y : Cf 16
      --> ⊢ ∫ (t : X), QQ (ins i t y i).ofLp * SW i f (ins i t y) ^ 2 ≤ ((0.4992 * ∫ (t : X), ∑ k, DD (SW i f) i k (ins i t y) ^ 2) + par 2 * ∫ (t : X), SW i f (ins i t y) ^ 2) + ∑ i_1, (∫ (t : X), g i_1 t * sw t * f (ins i t y)) ^ 2
      have := O _ (u.s1 i y)
      --> this : ∫ (x : X), QQ x * SW i f (ins i x y) ^ 2 ≤ ((0.4992 * ∫ (x : X), GS (fun t => SW i f (ins i t y)) x) + par 2 * ∫ (x : X), SW i f (ins i x y) ^ 2) + ∑ i_1, (∫ (x : X), g i_1 x * SW i f (ins i x y)) ^ 2
      simp only [GS,u.d1] at this
      --> this : … ≤ ((0.4992 * ∫ (x : X), ∑ x_1, DD (SW i f) i x_1 (ins i x y) ^ 2) + …) + …
      simpa only [SW,ins1,mul_assoc] using this
    --> o : ∫ (x : Cf 17), QQ (x i).ofLp * SW i f x ^ 2 ≤ 0.4992 * Tk i (SW i f) + par 2 * NN (SW i f) + ∑ i_1, ∫ (x : Cf 16), (∫ (t : X), g i_1 t * sw t * f (ins i t x)) ^ 2
    have s : 0 ≤ ∫ z, Bf (GrE 16 8) (fun y => SW i f (ins i z y)) (fun y => SW i f (ins i z y)) := integral_nonneg fun z => by
      --> z : X  ⊢ 0 z ≤ Bf (GrE 16 8) (fun y => SW i f (ins i z y)) fun y => SW i f (ins i z y)
      refine GEle (u := if i.val < 9 then 8 else 9) (u.s2 i z) (fun a b e s y => ?_) (by split_ifs; /-> h✝ : ↑i < 9  ⊢ GrE 16 8 ≤ GrE 16 8 -/ exacts [le_rfl,spin])
      --> a b : Fin 16;  e : a ≠ b;  s : (↑a < if ↑i < 9 then 8 else 9) ↔ ↑b < if ↑i < 9 then 8 else 9
      --> y : Fin 16 → Space
      --> ⊢ (fun y => SW i f (ins i z y)) (y ∘ ⇑(Equiv.swap a b)) = -(fun y => SW i f (ins i z y)) y
      have k : ∀ (i : Fin 17) (a : Fin 16), (i.succAbove a).val < 9 ↔ a.val < if i.val < 9 then 8 else 9 := by decide
      simp only [SW,ins1]
      --> ⊢ sw z * f (ins i z (y ∘ ⇑(Equiv.swap a b))) = -(sw z * f (ins i z y))
      rw [← mul_neg,← p (i.succAbove a) (i.succAbove b) (by simpa) (by rwa [k,k])]; congr 2
      --> ⊢ ins i z (y ∘ ⇑(Equiv.swap a b)) = ins i z y ∘ ⇑(Equiv.swap (i.succAbove a) (i.succAbove b))
      refine funext ((Fin.forall_iff_succAbove i).2 ⟨by simp [Equiv.swap_apply_of_ne_of_ne],fun j => ?_⟩)
      --> j : Fin 16  ⊢ ins i z (y ∘ ⇑(Equiv.swap a b)) (i.succAbove j) = (ins i z y ∘ …) (i.succAbove j)
      simp only [Function.comp,← Fin.succAbove_right_injective.map_swap,ins2]
    rw [Bsl _ u] at s
    --> s : 0 ≤ (Bf (GrE 16 8) (SW i f) (SW i f) + -1 / 2 * Tk i (SW i f) + -1 * ∫ (x : Cf (16 + 1)), Re i x * SW i f x ^ 2) + ∫ (x : Cf (16 + 1)), Vn (x i) * SW i f x ^ 2
    have H a := hardy u i (fun x => x i-WithLp.toLp 2 (Rn a)) (by fun_prop) (evc i _)
    --> H : ∀ (a : ℕ), Integrable (fun x => SW i f x ^ 2 / ‖x i - WithLp.toLp 2 (Rn a)‖ ^ 2) volume ∧ ∫ (x : Cf 17), SW i f x ^ 2 / ‖x i - WithLp.toLp 2 (Rn a)‖ ^ 2 ≤ 4 * Tk i (SW i f)
    have H1 := sum_le_sum (s := range 5) fun a _ => mul_le_mul_of_nonneg_left (H a).2 (nz0 a).le
    --> H1 : ∑ i_1 ∈ range 5, nz i_1 * ∫ (x : Cf 17), SW i f x ^ 2 / ‖x i - WithLp.toLp 2 (Rn i_1)‖ ^ 2 ≤ ∑ i_1 ∈ range 5, nz i_1 * (4 * Tk i (SW i f))
    rw [← sum_mul,show ∑ a ∈ range 5, nz a = 16 by norm_num [sum_range_succ,nz]] at H1
    --> H1 : … ≤ 16 * (4 * Tk i (SW i f))
    have m := ((((BI (GrE 16 8) u u).add (.of ((Sm.vn i).1 _ u))).add (t.N.mul (par 1))).add (u.N.mul (GrE 16 8-GrE 17 9-par 0+par 2))).le
      ((((BI (GrE 17 9) t (T i)).add Q).add (HI.of (u.sq.im (v := fun x : Cf 17 => WU (x i).ofLp) (by fun_prop)))).add ((HI.sum (range 5) fun a _ => (HI.of (H a).1).mul (nz a)).mul 0.0000125)) fun x => by
      --> x : Cf 17  ⊢ (long)
      have d : ∑ j, ∑ k, DD (SW i f) j k x*DD (SW i f) j k x = ∑ j, (∑ k, DD f j k x*DD (SW i (SW i f)) j k x+if j = i then 2*(∑ k, 0.125*(GU k (x i).ofLp/UU (x i).ofLp)^2)*SW i f x^2 else 0) := sum_congr rfl fun j _ => by
        --> j : Fin 17;  x✝ : j ∈ univ
        --> ⊢ ∑ k, DD (SW i f) j k x * DD (SW i f) j k x = ∑ k, DD f j k x * DD (SW i (SW i f)) j k x + if j = i then (2 * ∑ k, 0.125 * (GU k (x i).ofLp / UU (x i).ofLp) ^ 2) * SW i f x ^ 2 else 0
        simp only [SWd u,SWd t,Fin.sum_univ_three,SW]; split_ifs <;> ring
      rw [sum_add_distrib,sum_ite_eq',if_pos (mem_univ _)] at d
      --> d : … = ∑ x_1, ∑ k, DD f x_1 k x * DD (SW i (SW i f)) x_1 k x + …  ⊢ (long)
      have v : Vn (x i)*SW i f x^2 ≤ (∑ a ∈ range 5, nz a*(1/max (rr a 0 (x i).ofLp) 0.00005))*SW i f x^2+0.0000125*∑ a ∈ range 5, nz a*(SW i f x^2/‖x i-WithLp.toLp 2 (Rn a)‖^2) := by
        simp only [Vn,sum_mul,mul_sum,← sum_add_distrib]; refine sum_le_sum fun a _ => ?_
        --> a : ℕ;  x✝ : a ∈ range 5
        --> ⊢ nz a * (1 / ‖x i - WithLp.toLp 2 (Rn a)‖) * SW i f x ^ 2 ≤ … * SW i f x ^ 2 + 125e-7 * (nz a * …)
        rw [show rr a 0 (x i).ofLp = ‖x i-WithLp.toLp 2 (Rn a)‖ by simp [nds,rre]]
        --> ⊢ … ≤ nz a * (1 / max ‖x i - WithLp.toLp 2 (Rn a)‖ 5e-5) * SW i f x ^ 2 + …
        generalize ‖x i-WithLp.toLp 2 (Rn a)‖ = r
        --> r : ℝ
        --> ⊢ nz a * (1 / r) * SW i f x ^ 2 ≤ nz a * (1 / max r 5e-5) * SW i f x ^ 2 + 125e-7 * (nz a * (SW i f x ^ 2 / r ^ 2))
        have : 1/r ≤ 1/max r 0.00005+0.0000125*(1/r)^2 := by
          rw [max_def]; /-> ⊢ 1 / r ≤ (1 / if r ≤ 5e-5 then 5e-5 else r) + 125e-7 * (1 / r) ^ 2 -/ split_ifs <;> generalize 1/r = q <;> nlinarith only [sq_nonneg q,sq_nonneg (q-40000)]
        have z := nz0 a
        --> z : 0 < nz a
        linear_combination (nz a*SW i f x^2)*this
      have w : UU (x i).ofLp*SW i f x^2 = f x^2 := by have := UU0 (x i).ofLp; rw [SW,mul_pow,sw2]; /-> this : 0 < UU (x i).ofLp  ⊢ UU (x i).ofLp * (1 / UU (x i).ofLp * f x ^ 2) = f x ^ 2 -/ field_simp
      have e : f x*SW i (SW i f) x = SW i f x^2 := by simp only [SW]; /-> ⊢ f x * (sw (x i).ofLp * (sw (x i).ofLp * f x)) = (sw (x i).ofLp * f x) ^ 2 -/ ring
      rw [d,e,QQ]; linear_combination v-par 1*w
    --> m : (Bf (GrE 16 8) (SW i f) (SW i f) + ∫ (x : Cf 17), (fun x => Vn (x i)) x * SW i f x ^ 2) + par 1 * NN f + (GrE 16 8 - GrE 17 9 - par 0 + par 2) * NN (SW i f) ≤ ((Bf (GrE 17 9) f (SW i (SW i f)) + ∫ (x : Cf 17), QQ (x i).ofLp * SW i f x ^ 2) + ∫ (x : Cf 17), WU (x i).ofLp * SW i f x ^ 2) + 125e-7 * ∑ i_1 ∈ range 5, nz i_1 * ∫ (x : Cf 17), SW i f x ^ 2 / ‖x i - WithLp.toLp 2 (Rn i_1)‖ ^ 2
    have n := (t.N.mul 0.001).le u.N fun x => by rw [SW,mul_pow]; gcongr; /-> x : Cf 17  ⊢ 1e-3 ≤ sw (x i).ofLp ^ 2 -/ exact (swb _).1
    --> n : 1e-3 * NN f ≤ NN (SW i f)
    rw [N] at m n
    --> m : … + par 1 * 1 + … ≤ …;  n : 1e-3 * 1 ≤ NN (SW i f)
    linarith [mul_le_mul_of_nonneg_left n (sub_pos.2 l).le]
  have k := sum_le_sum (s := univ) fun i _ => K i
  --> k : ∑ i, ((GrE 16 8 - GrE 17 9 - par 0) * 1e-3 + par 1) ≤ ∑ i, (Bf (GrE 17 9) f (SW i (SW i f)) + ((∫ (x : Cf 17), WU (x i).ofLp * SW i f x ^ 2) + -1 * ∫ (x : Cf 17), Re i x * SW i f x ^ 2) + ∑ a, ∫ (y : Cf 16), (∫ (z : X), g a z * sw z * f (ins i z y)) ^ 2)
  rw [sum_const,sum_add_distrib,sum_add_distrib,sum_comm,card_univ,Fintype.card_fin,nsmul_eq_mul] at k
  --> k : ↑17 * … ≤ ∑ x, Bf (GrE 17 9) f (SW x (SW x f)) + ∑ x, ((∫ (x_1 : Cf 17), WU (x_1 x).ofLp * SW x f x_1 ^ 2) + -1 * ∫ (x_1 : Cf 17), Re x x_1 * SW x f x_1 ^ 2) + ∑ y, ∑ x, ∫ (y_1 : Cf 16), (∫ (z : X), g y z * sw z * f (ins x z y_1)) ^ 2
  have b := sum_le_sum (s := univ) fun a _ => (B a).2
  --> b : ∑ i, ∑ i_1, ∫ (y : Cf 16), (∫ (t : X), g i t * sw t * f (ins i_1 t y)) ^ 2 ≤ ∑ i, (2 * ∫ (t : X), (g i t * sw t) ^ 2) * NN f
  simp only [mul_pow,sw2,mul_one_div,N,mul_one,← mul_sum] at b
  --> b : … ≤ 2 * ∑ i, ∫ (t : X), g i t ^ 2 / UU t
  push_cast at k
  --> k : 17 * ((GrE 16 8 - GrE 17 9 - par 0) * 1e-3 + par 1) ≤ ∑ x, Bf (GrE 17 9) f (SW x (SW x f)) + ∑ x, ((∫ (x_1 : Cf 17), WU (x_1 x).ofLp * SW x f x_1 ^ 2) + -1 * ∫ (x_1 : Cf 17), Re x x_1 * SW x f x_1 ^ 2) + ∑ y, ∑ x, ∫ (y_1 : Cf 16), (∫ (z : X), g y z * sw z * f (ins x z y_1)) ^ 2
  linarith
end
theorem main : Facts → Claim (0.0) ∧ ¬Claim (1.882780001) := by
  intro F
  --> F : Facts
  have a := lower
  --> a : GrE 17 9 ≤ GrE 16 8
  have b := (upper F (onebody F)).trans F.1.2.2.2.2
  --> b : GrE 16 8 - GrE 17 9 ≤ 1.88278
  have e : quantity = GrE 16 8-GrE 17 9 := rfl
  unfold Claim
  --> ⊢ 0.0 ≤ quantity ∧ ¬1.882780001 ≤ quantity
  rw [e,not_le]
  --> ⊢ 0.0 ≤ GrE 16 8 - GrE 17 9 ∧ GrE 16 8 - GrE 17 9 < 1.882780001
  constructor <;> linarith
```
